# The force in BeLiH₂⁺ along a stretch: bounds proved in Lean

## Problem

I want rigorous lower and upper bounds on the slope dE/dt at t = 1.66, in hartree per bohr, where E(t) is the ground-state energy of BeLiH₂⁺ (8 electrons). Here t is one H–H distance, in bohr. The Lean file below lists the nuclei in bohr: those in `moving` are moved by t along the z axis, and the others stay still. The slope is taken from the right, and is minus the force along t. The Hamiltonian is the nonrelativistic Coulomb one, with point nuclei clamped at each geometry, and the energy includes their repulsion.

## Result

The exact value is between -2.34721 and 1.85119.

## The claim in Lean 4

```lean
import Mathlib

open MeasureTheory

abbrev Space := EuclideanSpace ℝ (Fin 3)

/-- `N` quantum particles: their masses, their potential energy, and a condition on their wave function. -/
structure Particles (N : ℕ) where
  mass : Fin N → ℝ
  potential : (Fin N → Space) → ℝ
  Allowed : ((Fin N → Space) → ℝ) → Prop

def Particles.IsState {N : ℕ} (S : Particles N) (ψ : (Fin N → Space) → ℝ) : Prop :=
  ContDiff ℝ (⊤ : ℕ∞) ψ ∧ HasCompactSupport ψ ∧ S.Allowed ψ ∧ ∫ x, ψ x ^ 2 = 1

noncomputable def kinetic {N : ℕ} (mass : Fin N → ℝ) (ψ : (Fin N → Space) → ℝ)
    (x : Fin N → Space) : ℝ :=
  ∑ i, ∑ k, fderiv ℝ ψ x (Pi.single i (EuclideanSpace.single k 1)) ^ 2 / (2 * mass i)

noncomputable def Particles.energy {N : ℕ} (S : Particles N) (ψ : (Fin N → Space) → ℝ) : ℝ :=
  ∫ x, (kinetic S.mass ψ x + S.potential x * ψ x ^ 2)

noncomputable def Particles.groundEnergy {N : ℕ} (S : Particles N) : ℝ :=
  sInf (S.energy '' {ψ | S.IsState ψ})

/-- The Pauli principle for electrons, of which the first `up` have spin up and the rest spin down. -/
def Pauli {N : ℕ} (up : ℕ) (ψ : (Fin N → Space) → ℝ) : Prop :=
  ∀ i j : Fin N, i ≠ j → (i.val < up ↔ j.val < up) → ∀ x, ψ (x ∘ Equiv.swap i j) = -ψ x

/-- The Coulomb energy of electrons at `x`, among nuclei given as (charge, position). -/
noncomputable def coulomb {N : ℕ} (nuclei : List (ℝ × Space)) (x : Fin N → Space) : ℝ :=
  ∑ i, ((∑ j ∈ Finset.Iio i, 1 / ‖x i - x j‖) - (nuclei.map fun n => n.1 / ‖x i - n.2‖).sum)

/-- The Coulomb repulsion of the nuclei, with each pair counted once. -/
noncomputable def nuclearRepulsion : List (ℝ × Space) → ℝ
  | [] => 0
  | n :: rest => (rest.map fun m => n.1 * m.1 / ‖n.2 - m.2‖).sum + nuclearRepulsion rest

/-- `N` electrons, `up` of them with spin up, among fixed nuclei. -/
noncomputable def molecule (N up : ℕ) (nuclei : List (ℝ × Space)) : Particles N where
  mass _ := 1
  potential x := coulomb nuclei x + nuclearRepulsion nuclei
  Allowed := Pauli up

/-- The same particles, with a further condition on their wave function. -/
def Particles.restrict {N : ℕ} (S : Particles N) (P : ((Fin N → Space) → ℝ) → Prop) : Particles N :=
  { S with Allowed := fun ψ => S.Allowed ψ ∧ P ψ }

/-- The same particles, with `V` added to their potential energy. -/
def Particles.perturb {N : ℕ} (S : Particles N) (V : (Fin N → Space) → ℝ) : Particles N :=
  { S with potential := fun x => S.potential x + V x }

/-- The energy levels, by the min-max principle. They are counted from 0, with multiplicity. -/
noncomputable def Particles.level {N : ℕ} (S : Particles N) (k : ℕ) : ℝ :=
  sInf {E | ∃ ψ : Fin (k + 1) → (Fin N → Space) → ℝ, ∀ c : Fin (k + 1) → ℝ, ∑ a, c a ^ 2 = 1 →
    S.IsState (∑ a, c a • ψ a) ∧ S.energy (∑ a, c a • ψ a) ≤ E}

noncomputable def mean {N : ℕ} (f ψ : (Fin N → Space) → ℝ) : ℝ :=
  ∫ x, f x * ψ x ^ 2

/-- The value of `A` in the ground state, or its least value if there are several: the lower limit of
`A ψ` as the energy of `ψ` tends to the lowest. -/
noncomputable def Particles.groundValue {N : ℕ} (S : Particles N) (A : ((Fin N → Space) → ℝ) → ℝ) : ℝ :=
  sSup {a | ∃ ε > 0, ∀ ψ, S.IsState ψ → S.energy ψ ≤ S.groundEnergy + ε → a ≤ A ψ}

/-- The nuclei, moved by `t` along the z axis. -/
noncomputable def shifted (t : ℝ) (nuclei : List (ℝ × Space)) : List (ℝ × Space) :=
  nuclei.map fun n => (n.1, n.2 + !₂[0, 0, t])

noncomputable def still : List (ℝ × Space) :=
  [(4, !₂[6.793, 0, -3.251]), (3, !₂[3.734, 0, 0.585]), (1, !₂[0, 0, 0])]

noncomputable def moving : List (ℝ × Space) :=
  [(1, !₂[0, 0, 0])]

noncomputable def curve (t : ℝ) : ℝ :=
  (molecule 8 4 (still ++ shifted t moving)).groundEnergy

noncomputable def quantity : ℝ :=
  Filter.liminf (fun h : ℝ => (curve (1.66 + h) - curve 1.66) / h) (nhdsWithin 0 (Set.Ioi 0))

def Claim (bound : ℝ) : Prop :=
  bound ≤ quantity
```

## Numerical facts

These assertions were checked in ball arithmetic. The proof assumes them, as the proposition `Facts` about exact real numbers, with their definitions in the namespace `Numerics`. A body of `...` stands for an array in the certificate.

```python

def nb(x: Nat) -> Nat: ...
def nc(x: Nat) -> Nat: ...
def nn() -> Nat: ...
def kn(x: Nat, i: Nat) -> Real: ...
def gp(x: Nat, i: Nat) -> Real: ...
def cf(f: Nat, i: Nat, j: Nat) -> Real: ...
def par(k: Nat) -> Real: ...
def sig(d: Nat, i: Nat, j: Nat) -> Real: ...
def asp(d: Nat, i: Nat, j: Nat) -> Real: ...
def bx(n: Nat, k: Nat) -> Real: ...
def nd(n: Nat, k: Nat) -> Nat: ...
def wt(x: Nat, i: Nat, k: Nat) -> Real:
    return (kn(x, i + 4) - kn(x, i)) / prod(real(1) if l == k else kn(x, i + k) - kn(x, i + l) for l in range(5))
def fall(a: Nat) -> Real:
    return real(1) if a == 0 else -real(3) if a == 1 else real(6) if a == 2 else real(0)
def bs(x: Nat, i: Nat, a: Nat, t: Real) -> Real:
    return sum(wt(x, i, k) * (fall(a) * max(kn(x, i + k) - t, real(0)) ** (3 - a)) for k in range(5))
@table(17)
def raw(f: Nat) -> Real:
    return sum(bs(0, i, 0, 0) * sum(bs(1, j, 0, 0) * cf(f, i, j) for j in range(nb(1))) for i in range(nb(0)))
@table(16, nb(0), nb(1))
def cc(f: Nat, i: Nat, j: Nat) -> Real:
    return cf(f, i, j) - raw(f) / raw(16) * cf(16, i, j) if f % 8 == 1 else cf(f, i, j)
def DD(f: Nat, a: Nat, b: Nat, s: Real, z: Real) -> Real:
    return sum(bs(0, i, a, s) * sum(bs(1, j, b, z) * cc(f, i, j) for j in range(nb(1))) for i in range(nb(0)))
@table(2)
def dd(d: Nat) -> Real:
    return DD(8 * d + 1, 0, 0, 0, 1.66)
def eg(x: Nat, I: Nat) -> Real:
    return gp(x, I) ** 2 if x == 0 else gp(x, I)
@table(2, nc(1))
def cen(x: Nat, I: Nat) -> Real:
    return (eg(x, I) + eg(x, I + 1)) / 2
@table(2, nc(1))
def hw(x: Nat, I: Nat) -> Real:
    return (eg(x, I + 1) - eg(x, I)) / 2
@table(2, nc(1), nb(1), 3, 4)
def bt(x: Nat, I: Nat, i: Nat, a: Nat, p: Nat) -> Real:
    return sum(wt(x, i, k) * (real(0) if kn(x, i + k) <= eg(x, I) else fall(a) * choose(3 - a, p) * (-real(1)) ** p * (kn(x, i + k) - cen(x, I)) ** (3 - a - p)) for k in range(5))
@table(16, nb(0), 3, nc(1), 4)
def ht(f: Nat, i: Nat, b: Nat, J: Nat, q: Nat) -> Real:
    return sum(bt(1, J, j, b, q) * cc(f, i, j) for j in range(nb(1)))
@table(16, 3, 3, nc(0), nc(1), 4, 4)
def ct(f: Nat, a: Nat, b: Nat, I: Nat, J: Nat, p: Nat, q: Nat) -> Real:
    return sum(bt(0, I, i, a, p) * ht(f, i, b, J, q) for i in range(nb(0)))
@table(16, 3, 3, nc(0), nc(1))
def L0(f: Nat, a: Nat, b: Nat, I: Nat, J: Nat) -> Real:
    return sum(sum(abs(ct(f, a, b, I, J, p, q)) * (real(p) * hw(0, I) ** (p - 1) * hw(1, J) ** q) for q in range(4)) for p in range(4))
@table(16, 3, 3, nc(0), nc(1))
def L1(f: Nat, a: Nat, b: Nat, I: Nat, J: Nat) -> Real:
    return sum(sum(abs(ct(f, a, b, I, J, p, q)) * (real(q) * hw(1, J) ** (q - 1) * hw(0, I) ** p) for q in range(4)) for p in range(4))
def clp(x: Nat, I: Nat, t: Real) -> Real:
    return max(-hw(x, I), min(hw(x, I), t - cen(x, I)))
def ev(f: Nat, a: Nat, b: Nat, I: Nat, J: Nat, u: Real, v: Real) -> Real:
    def row(p: Nat) -> Real:
        return ct(f, a, b, I, J, p, 0) + v * (ct(f, a, b, I, J, p, 1) + v * (ct(f, a, b, I, J, p, 2) + v * ct(f, a, b, I, J, p, 3)))
    return row(0) + u * (row(1) + u * (row(2) + u * row(3)))
def fm(f: Nat, a: Nat, b: Nat, I: Nat, J: Nat, rm: Real, zm: Real) -> Real:
    return ev(f, a, b, I, J, clp(0, I, rm * rm), clp(1, J, zm))
def fr(f: Nat, a: Nat, b: Nat, I: Nat, J: Nat, rm: Real, rr: Real, zr: Real) -> Real:
    return L0(f, a, b, I, J) * (rr * (2 * abs(rm) + rr)) + L1(f, a, b, I, J) * zr
@table(nn(), 16)
def nm(n: Nat, f: Nat) -> Real:
    return fm(f, 0, 0, nd(n, 0), nd(n, 1), bx(n, 0), bx(n, 2))
@table(nn(), 16)
def nr(n: Nat, f: Nat) -> Real:
    return fr(f, 0, 0, nd(n, 0), nd(n, 1), bx(n, 0), bx(n, 1), bx(n, 3))
@table(nn(), 16)
def nu(n: Nat, f: Nat) -> Real:
    return 2 * bx(n, 1) * (bx(n, 0) * fm(f, 1, 0, nd(n, 0), nd(n, 1), bx(n, 0), bx(n, 2)))
@table(nn(), 16)
def nv(n: Nat, f: Nat) -> Real:
    return bx(n, 3) * fm(f, 0, 1, nd(n, 0), nd(n, 1), bx(n, 0), bx(n, 2))
@table(nn(), 16)
def nw(n: Nat, f: Nat) -> Real:
    u = fr(f, 1, 0, nd(n, 0), nd(n, 1), bx(n, 0), bx(n, 1), bx(n, 3))
    return 2 * bx(n, 1) * (abs(bx(n, 0)) * u + bx(n, 1) * (abs(fm(f, 1, 0, nd(n, 0), nd(n, 1), bx(n, 0), bx(n, 2))) + u)) + bx(n, 3) * fr(f, 0, 1, nd(n, 0), nd(n, 1), bx(n, 0), bx(n, 1), bx(n, 3))
def ism(t: Real, x: Real) -> Real:
    return 1 / sqrt(max(x, t))
def leaf(o: Nat, I: Nat, J: Nat, n0: Real, n1: Real, lam: Real, rm: Real, rr: Real, zm: Real, zr: Real) -> Real:
    cu = clp(0, I, rm * rm)
    cv = clp(1, J, zm)
    cs = rr * (2 * abs(rm) + rr)
    m1 = rm * rm
    r1 = abs(rm) * rr + rr * (abs(rm) + rr)
    m2 = ev(o + 0, 0, 0, I, J, cu, cv)
    r2 = L0(o + 0, 0, 0, I, J) * cs + L1(o + 0, 0, 0, I, J) * zr
    m3 = ev(o + 1, 0, 0, I, J, cu, cv)
    r3 = L0(o + 1, 0, 0, I, J) * cs + L1(o + 1, 0, 0, I, J) * zr
    m4 = ev(o + 2, 0, 0, I, J, cu, cv)
    r4 = L0(o + 2, 0, 0, I, J) * cs + L1(o + 2, 0, 0, I, J) * zr
    m5 = ev(o + 0, 1, 0, I, J, cu, cv)
    r5 = L0(o + 0, 1, 0, I, J) * cs + L1(o + 0, 1, 0, I, J) * zr
    m6 = m1 * m5
    r6 = abs(m1) * r5 + r1 * (abs(m5) + r5)
    m7 = real(2) * m6
    r7 = abs(real(2)) * r6
    m8 = m2 + m7
    r8 = r2 + r7
    m9 = ev(o + 0, 0, 1, I, J, cu, cv)
    r9 = L0(o + 0, 0, 1, I, J) * cs + L1(o … (the rest is unrolled code or a table)
def pend(sg: Real, em: Real, er: Real, sl: Real, wl: Real, kh: Real) -> Real:
    g = wl - max(kh, 0.0) * sqrt(em + er)
    return max(g - sg, sl + g * em - abs(g) * er)
def pleaf(o: Nat, T: Real, sg: Real, a: Nat, b: Nat) -> Real:
    m1 = real(T) * bx(b, 0)
    r1 = abs(real(T)) * bx(b, 1)
    m2 = bx(a, 0) - m1
    r2 = bx(a, 1) + r1
    m3 = bx(a, 2) - bx(b, 2)
    r3 = bx(a, 3) + bx(b, 3)
    m4 = m2 * m2
    r4 = abs(m2) * r2 + r2 * (abs(m2) + r2)
    m5 = m3 * m3
    r5 = abs(m3) * r3 + r3 * (abs(m3) + r3)
    m6 = m4 + m5
    r6 = r4 + r5
    m7 = bx(a, 0) * nm(a, o + 0)
    r7 = abs(bx(a, 0)) * nr(a, o + 0) + bx(a, 1) * (abs(nm(a, o + 0)) + nr(a, o + 0))
    m8 = m1 * nm(b, o + 0)
    r8 = abs(m1) * nr(b, o + 0) + r1 * (abs(nm(b, o + 0)) + nr(b, o + 0))
    m9 = m7 - m8
    r9 = r7 + r8
    m10 = m9 * m2
    r10 = abs(m9) * r2 + r9 * (abs(m2) + r2)
    m11 = nm(a, o + 1) - nm(b, o + 1)
    r11 = nr(a, o + 1) + nr(b, o + 1)
    m12 = m11 * m3
    r12 = abs(m11) * r3 + r11 * (abs(m3) + r3)
    m13 = m10 + m12
    r13 = r10 + r12
    m14 = nm(a, o + 2) + nm(b, o + 2)
    r14 = nr(a, o + 2) + nr(b, o + 2)
    m15 = m14 + real(0.00004)
    r15 = r14 + real(0)
    m16 = nm(a, o + 5) * nm(b, o + 5)
    r16 = abs(nm(a, o + 5)) * nr(b, o + 5) + nr(a, o + 5) * (abs(nm(b, o + 5)) + nr(b, o + 5))
    m17 = nm(a, o + 6) * nm(b, o + 6)
    r17 = abs(nm(a, o + 6)) * nr(b, o + 6) + nr(a, o + 6) * (abs(nm(b, o + 6)) + nr(b, o + 6))
    m18 = m16 + m17
    r18 = r16 + r17
    m19 = nm(a, o + 7) * nm(b, o + 7)
    r19 = abs(nm(a, o + 7)) * nr(b, o + 7) + nr(a, o + 7) * (abs(nm(b, o + 7)) + nr(b, o + 7))
    m20 = m18 + m19
    r20 = r18 + r19
    m21 = m20 - real(0.0001)
    r21 = r20 + real(0)
    return pend(sg, m6, r6, m13 - r13, m15 - r15, m21 + r21)
def aleaf(o: Nat, T: Real, a: Nat, b: Nat) -> Real:
    v1_0 = (T * bx(b, 0))
    v1_3 = (T * bx(b, 1))
    v2_0 = (bx(a, 0) - v1_0)
    v2_1 = bx(a, 1)
    v2_3 = (-v1_3)
    v3_0 = (bx(a, 2) - bx(b, 2))
    v3_2 = bx(a, 3)
    v3_4 = (-bx(b, 3))
    v4_0 = (v2_0 * v2_0)
    v4_1 = ((v2_0 * v2_1) + (v2_0 * v2_1))
    v4_3 = ((v2_0 * v2_3) + (v2_0 * v2_3))
    v4_5 = ((abs(v2_1) + abs(v2_3)) * (abs(v2_1) + abs(v2_3)))
    v5_0 = (v3_0 * v3_0)
    v5_2 = ((v3_0 * v3_2) + (v3_0 * v3_2))
    v5_4 = ((v3_0 * v3_4) + (v3_0 * v3_4))
    v5_5 = ((abs(v3_2) + abs(v3_4)) * (abs(v3_2) + abs(v3_4)))
    v6_0 = (v4_0 + v5_0)
    v6_5 = (v4_5 + v5_5)
    v7_0 = (bx(a, 0) * nm(a, o + 0))
    v7_1 = ((bx(a, 0) * nu(a, o + 0)) + (nm(a, o + 0) * bx(a, 1)))
    v7_2 = (bx(a, 0) * nv(a, o + 0))
    v7_5 = ((abs(bx(a, 0)) * nw(a, o + 0)) + (abs(bx(a, 1)) * ((abs(nu(a, o + 0)) + abs(nv(a, o + 0))) + nw(a, o … (the rest is unrolled code or a table)
def off(n: Real, rm: Real, rr: Real, zm: Real, zr: Real) -> Real:
    return (1 - 2 * n) * (0.000244140625 - rm * rm - zm * zm) - (abs(rm) * rr + rr * (abs(rm) + rr) + (abs(zm) * zr + zr * (abs(zm) + zr)))
def rec1(k: Nat, o: Nat, I: Nat, J: Nat, n0: Real, n1: Real, lam: Real, rm: Real, rr: Real, zm: Real, zr: Real) -> Nat:
    return 1 if k == 0 else 0 if (0.000000000001 < off(n0, rm, rr, zm, zr) or 0.000000000001 < off(n1, rm, rr, zm - 1.66, zr) or 0 < leaf(o, I, J, n0, n1, lam, rm, rr, zm, zr)) else (
        (rec1(k - 1, o, I, J, n0, n1, lam, rm - rr / 2, rr / 2, zm, zr) + rec1(k - 1, o, I, J, n0, n1, lam, rm + rr / 2, rr / 2, zm, zr)) if zr < rr * asp(o // 8, I, J) else
        (rec1(k - 1, o, I, J, n0, n1, lam, rm, rr, zm - zr / 2, zr / 2) + rec1(k - 1, o, I, J, n0, n1, lam, rm, rr, zm + zr / 2, zr / 2)))
def top1(o: Nat, I: Nat, J: Nat, n0: Real, n1: Real, lam: Real) -> Nat:
    return rec1(40, o, I, J, n0, n1, lam, bx(I * nc(1) + J, 0), bx(I * nc(1) + J, 1), bx(I * nc(1) + J, 2), bx(I * nc(1) + J, 3))
def rec2(k: Nat, o: Nat, T: Real, sg: Real, a: Nat, b: Nat) -> Nat:
    return 1 if k == 0 else 0 if (0 < pleaf(o, T, sg, a, b) or 0 < aleaf(o, T, a, b)) else (
        (1 if nd(b, 2) == 0 else rec2(k - 1, o, T, sg, a, nd(b, 2)) + rec2(k - 1, o, T, sg, a, nd(b, 2) + 1)) if nd(a, 3) < nd(b, 3) else
        (1 if nd(a, 2) == 0 else rec2(k - 1, o, T, sg, nd(a, 2), b) + rec2(k - 1, o, T, sg, nd(a, 2) + 1, b)))
@table(2, nc(0), nc(1), nc(1))
def rmax(d: Nat, i: Nat, j: Nat, n: Nat) -> Real:
    return sig(d, i, j) if n == 0 else max(sig(d, i, j + n), rmax(d, i, j, n - 1))
def cmax(d: Nat, i: Nat, j: Nat, n: Nat, m: Nat) -> Real:
    return rmax(d, i, j, n) if m == 0 else max(rmax(d, i + m, j, n), cmax(d, i, j, n, m - 1))
def top2(d: Nat, I: Nat, J: Nat, K: Nat, L: Nat) -> Nat:
    sg = cmax(d, I, min(J, L), (J - L) + (L - J), K - I)
    return rec2(60, 8 * d, 1, sg, I * nc(1) + J, K * nc(1) + L) + rec2(60, 8 * d, -real(1), sg, I * nc(1) + J, K * nc(1) + L)
assert all(all(kn(x, i) < kn(x, i + 1) for i in range(nb(x) + 3)) for x in range(2))
assert all(kn(0, i) <= 13.140625 for i in range(nb(0) + 4)) and all(-real(5) <= kn(1, i) and kn(1, i) <= 7.75 for i in range(nb(1) + 4))
assert all(all(gp(x, I) < gp(x, I + 1) and all(kn(x, i) <= eg(x, I) or eg(x, I + 1) <= kn(x, i) for i in range(nb(x) + 4)) for I in range(nc(x))) for x in range(2))
assert gp(0, 0) == 0 and gp(0, nc(0)) == 3.625 and gp(1, 0) == -real(5) and gp(1, nc(1)) == 7.75 and 0 < raw(16) and all(all(gp(x, nd(n, x)) < bx(n, 2 * x) and bx(n, 2 * x) < gp(x, nd(n, x) + 1) for x in range(2)) for n in range(nn()))
assert all(all(I * nc(1) + J < nn() and nd(I * nc(1) + J, 0) == I and nd(I * nc(1) + J, 1) == J and bx(I * nc(1) + J, 0) == (gp(0, I) + gp(0, I + 1)) / 2 and bx(I * nc(1) + J, 1) == (gp(0, I + 1) - gp(0, I)) / 2
    and bx(I * nc(1) + J, 2) == (gp(1, J) + gp(1, J + 1)) / 2 and bx(I * nc(1) + J, 3) == (gp(1, J + 1) - gp(1, J)) / 2 for J in range(nc(1))) for I in range(nc(0)))
assert all(nd(n, 2) == 0 or (all(nd(n, 2) + c < nn() and nd(nd(n, 2) + c, 0) == nd(n, 0) and nd(nd(n, 2) + c, 1) == nd(n, 1) and all(
    (bx(nd(n, 2) + c, 2 * x) == bx(n, 2 * x) + (2 * real(c) - 1) * (bx(n, 2 * x + 1) / 2) and bx(nd(n, 2) + c, 2 * x + 1) == bx(n, 2 * x + 1) / 2) if (nd(n, 4) == 0 and x == 0) or (nd(n, 4) != 0 and x == 1) else
    (bx(nd(n, 2) + c, 2 * x) == bx(n, 2 * x) and bx(nd(n, 2) + c, 2 * x + 1) == bx(n, 2 * x + 1)) for x in range(2)) for c in range(2))) for n in range(nn()))
assert all(all(all(top1(8 * d, I, J, 0, 0, 0) == 0 and top1(8 * d, I, J, 1, 0, par(8 * d + 2)) == 0 and top1(8 * d, I, J, 0, 1, par(8 * d + 3)) == 0 for d in range(2)) for I in range(nc(0))) for J in range(nc(1)))
assert all(all(all(all(all(K < I or top2(d, I, J, K, L) == 0 for d in range(2)) for L in range(nc(1))) for K in range(nc(0))) for I in range(nc(0))) for J in range(nc(1)))
assert all(abs(dd(d)) < 1.001 and 0.03 < par(8 * d + 5) and 0 < par(8 * d) and 0 < par(8 * d + 1) for d in range(2))

assert 0 < dd(0) and dd(1) < 0 and 8 * (par(5) + 0.00162) + 0.0032 + par(4) ** 2 / 2 - dd(0) * (4 * 4.911 / sqrt(70.26277) ** 3 + 3 * 1.075 / sqrt(15.098381) ** 3 + 1.66 / sqrt(2.7556) ** 3) < 1.85118 * dd(0) and 8 * (par(13) + 0.00162) + 0.0032 + par(12) ** 2 / 2 - dd(1) * (4 * 4.911 / sqrt(70.26277) ** 3 + 3 * 1.075 / sqrt(15.098381) ** 3 + 1.66 / sqrt(2.7556) ** 3) < -2.34721 * dd(1)
```

The certificate's arrays, by value or by size: nb = [19, 41]; nc = [39, 96]; nn = 88912; kn: 2 × 45; gp: 2 × 97; cf: 17 × 19 × 41; par: 16; asp: 2 × 39 × 96; sig: 2 × 39 × 192; bx: 88912 × 4; nd: 88912 × 5.

## Proof

Comments that start with `-->` or `/->` are Lean's own output: what is new in the first goal and its hypotheses before the next tactic, apart from very long entries. In them, … is a subterm that hasn't changed since that goal or hypothesis was last shown.

```lean
-- Left out here: 785 repetitive declarations (Config, unit, unitOf, …, ZZ0).
section
noncomputable section
namespace W
open QM Finset Function Filter Topology
def RR (t : ℝ) : Fin 4 → Space := ![!₂[6.793,0,-3.251], !₂[3.734,0,0.585], !₂[0,0,0], !₂[0,0,t]]
def R := RR 1.66
def NN (k : Space → Space → ℝ) (R : Fin 4 → Space) := ∑ a, ∑ b, ZZ a*ZZ b/2 * k (R a) (R b)
def PS (k : Space → Space → ℝ) (R : Fin 4 → Space) (x : Cf) :=
  ∑ i, ∑ j, 1/2 * k (x i) (x j) + ∑ i, ∑ a, -ZZ a * k (x i) (R a) + NN k R
def co (a b : Space) := 1/‖a-b‖
lemma co0 (a b) : 0 ≤ co a b := by unfold co; positivity
lemma cos (a b) : co a b = co b a := by simp [co, norm_sub_rev]
@[simp] lemma cod (a) : co a a = 0 := by simp [co]
def Mo (t : ℝ) := molecule 8 4 (still ++ shifted t moving)
lemma reg (t) : Regular (Mo t) := regular_molecule _ _ _
lemma pot (t x) : (Mo t).potential x = PS co (RR t) x := by
  have h : still ++ shifted t moving = [(4,RR t 0),(3,RR t 1),(1,RR t 2),(1,RR t 3)] := by
    simp [still,shifted,moving,RR]
  have a (k : Fin 8 → Fin 8 → ℝ) (s : ∀ i j, k i j = k j i) (d : ∀ i, k i i = 0) : ∑ i, ∑ j, 1/2 * k i j = ∑ i, ∑ j ∈ Iio i, k i j := by
    simp only [← filter_gt_eq_Iio, sum_filter]
    --> ⊢ ∑ i, ∑ j, 1 / 2 * k i j = ∑ x, ∑ a, if a < x then k x a else 0
    simp [Fin.sum_univ_eight, d]; simp only [s]; ring
  unfold PS; rw [a _ (fun _ _ => cos _ _) (by simp), ← sum_add_distrib]
  --> ⊢ (Mo t).potential x = ∑ x_1, (∑ j < x_1, co (x x_1) (x j) + ∑ a, -ZZ a * co (x x_1) (RR t a)) + NN co (RR t)
  simp only [Mo,molecule,h,coulomb]; congr 1
  --> ⊢ ∑ x_1, (∑ j < x_1, 1 / ‖x x_1 - x j‖ - (List.map (fun n => n.1 / ‖x x_1 - n.2‖) [(4, RR t 0), (3, RR t 1), (1, RR t 2), (1, RR t 3)]).sum) = …
  · congr 1; ext i; simp [Fin.sum_univ_four,co,ZZ]; /-> i : Fin 8  ⊢ ∑ x_1 < i, ‖x i - x x_1‖⁻¹ - (4 / ‖x i - RR t 0‖ + (3 / ‖x i - RR t 1‖ + (‖x i - RR t 2‖⁻¹ + ‖x i - RR t 3‖⁻¹))) = ∑ x_1 < i, ‖x i - x x_1‖⁻¹ + (-‖x i - RR t 3‖⁻¹ + (-‖x i - RR t 2‖⁻¹ + (-(3 * ‖x i - RR t 1‖⁻¹) + -(4 * ‖x i - RR t 0‖⁻¹)))) -/ ring
  --> ⊢ nuclearRepulsion [(4, RR t 0), (3, RR t 1), (1, RR t 2), (1, RR t 3)] = NN co (RR t)
  · simp [nuclearRepulsion,NN,Fin.sum_univ_four,co,ZZ, norm_sub_rev]; ring
@[fun_prop] lemma wPS (t) : Weight (fun x => PS co (RR t) x) := by simpa only [← pot] using (reg t).weight
@[fun_prop] lemma wPS' : Weight (fun x => PS co R x) := wPS _
def E0 := curve 1.66
def gr (f : Cf → ℝ) (x : Cf) (i : Fin 8) (k : Fin 3) := pd (unitOf i k) f x
def ed (R : Fin 4 → Space) (E : ℝ) (x : Cf) (u : ℝ) (p : Fin 8 → Fin 3 → ℝ) := (∑ i, ∑ k, p i k^2)/2 + (PS co R x - E)*u^2
def en (f : Cf → ℝ) (x : Cf) := ed R E0 x (f x) (gr f x)
variable {f : Cf → ℝ}
@[fun_prop] lemma den (h : Trial f) : Decays (fun x => en f x) := by unfold en ed gr; /-> ⊢ Decays fun x => (∑ i, ∑ k, pd (unitOf i k) f x ^ 2) / 2 + (PS co R x - E0) * f x ^ 2 -/ fun_prop
lemma ied (t E) (h : Trial f) : ∫ x, ed (RR t) E x (f x) (gr f x) = (Mo t).energy f - E*∫ x, f x^2 := by
  unfold Particles.energy; simp only [pot]
  --> ⊢ … = (∫ (x : Fin 8 → Space), kinetic (Mo t).mass f x + PS co (RR t) x * f x ^ 2) - E * ∫ (x : Cf), f x ^ 2
  have i : Integrable fun x => kinetic (Mo t).mass f x + PS co (RR t) x*f x^2 := Integrable.add (Rapid.integrable (by fun_prop)) ((wPS t).mul_rapid (h.rapid.pow 2)).integrable
  rw [← integral_const_mul, ← integral_sub i (by fun_prop)]
  --> ⊢ … = ∫ (a : Fin 8 → Space), kinetic (Mo t).mass f a + PS co (RR t) a * f a ^ 2 - E * f a ^ 2
  congr 1; ext x; rw [kinetic_eq]; simp only [ed,gr,gradSqOf,Mo,molecule,← sum_div]; /-> x : Cf  ⊢ (∑ i, ∑ k, pd (unitOf i k) f x ^ 2) / 2 + (PS co (RR t) x - E) * f x ^ 2 = (∑ i, ∑ k, pd (unitOf i k) f x ^ 2) / (2 * 1) + PS co (RR t) x * f x ^ 2 - E * f x ^ 2 -/ ring
lemma vari (t) (h : Trial f) (p : Pauli 4 f) : curve t * ∫ x, f x^2 ≤ (Mo t).energy f :=
  ((reg t).le_groundEnergy_iff.1 le_rfl).admits (reg t).weight ((smoothable_pauli 4).admits h p)
lemma q0 (h : Trial f) (p : Pauli 4 f) : 0 ≤ ∫ x, en f x := by
  unfold en R; rw [ied _ _ h]; /-> ⊢ 0 ≤ (Mo 1.66).energy f - E0 * ∫ (x : Cf), f x ^ 2 -/ exact sub_nonneg.2 (vari _ h p)
structure C1 {X : Type*} [NormedAddCommGroup X] [NormedSpace ℝ X] (f : X → ℝ) : Prop where
  d : ContDiff ℝ 1 f
  c : HasCompactSupport f
lemma C1.trial {X : Type*} [NormedAddCommGroup X] [NormedSpace ℝ X] {f : X → ℝ} (h : C1 f) : Trial f := by
  refine Trial.of_fderiv (h.d.differentiable (by simp)) fun n => ?_
  have a := h.d.continuous
  have b := h.d.continuous_fderiv (by simp)
  obtain ⟨C,hC⟩ := Continuous.bddAbove_range_of_hasCompactSupport (f := fun x => (1+‖x‖)^n*(|f x|+‖fderiv ℝ f x‖)) (by fun_prop) (h.c.abs.add (h.c.fderiv ℝ).norm).mul_left
  exact ⟨C, fun x => hC ⟨x,rfl⟩⟩
lemma C1.test {X : Type*} [NormedAddCommGroup X] [NormedSpace ℝ X] {f : X → ℝ} (h : Test f) : C1 f := ⟨h.smooth.of_le (by simp),h.compact⟩
lemma en_perm (σ : Equiv.Perm (Fin 8)) (x) : en (fun x => f (x ∘ σ)) x = en f (x ∘ σ) := by
  unfold en ed gr PS
  --> ⊢ (∑ i, ∑ k, pd (unitOf i k) (fun x => f (x ∘ ⇑σ)) x ^ 2) / 2 + (∑ i, ∑ j, 1 / 2 * co (x i) (x j) + ∑ i, ∑ a, -ZZ a * co (x i) (R a) + NN co R - E0) * (fun x => f (x ∘ ⇑σ)) x ^ 2 = (∑ i, ∑ k, pd (unitOf i k) f (x ∘ ⇑σ) ^ 2) / 2 + (∑ i, ∑ j, 1 / 2 * co ((x ∘ ⇑σ) i) ((x ∘ ⇑σ) j) + ∑ i, ∑ a, -ZZ a * co ((x ∘ ⇑σ) i) (R a) + NN co R - E0) * f (x ∘ ⇑σ) ^ 2
  rw [← Equiv.sum_comp σ]; simp only [pd_relabel, comp_apply]
  --> ⊢ (∑ x_1, ∑ x_2, pd (unitOf x_1 x_2) f (x ∘ ⇑σ) ^ 2) / 2 + … * f (x ∘ ⇑σ) ^ 2 = (∑ x_1, ∑ x_2, pd (unitOf x_1 x_2) f (x ∘ ⇑σ) ^ 2) / 2 + (∑ x_1, ∑ x_2, 1 / 2 * co (x (σ x_1)) (x (σ x_2)) + ∑ x_1, ∑ x_2, -ZZ x_2 * co (x (σ x_1)) (R x_2) + NN co R - E0) * f (x ∘ ⇑σ) ^ 2
  congr 5
  --> ⊢ ∑ i, ∑ j, 1 / 2 * co (x i) (x j) = ∑ x_1, ∑ x_2, 1 / 2 * co (x (σ x_1)) (x (σ x_2))
  · rw [← Equiv.sum_comp σ]; congr 1; ext i; /-> i : Fin 8  ⊢ ∑ j, 1 / 2 * co (x (σ i)) (x j) = ∑ x_1, 1 / 2 * co (x (σ i)) (x (σ x_1)) -/ rw [← Equiv.sum_comp σ]
  --> ⊢ ∑ i, ∑ a, -ZZ a * co (x i) (R a) = ∑ x_1, ∑ x_2, -ZZ x_2 * co (x (σ x_1)) (R x_2)
  · rw [← Equiv.sum_comp σ]
lemma gr0 {x} (h : x ∉ tsupport f) : f x = 0 ∧ ∀ i k, gr f x i k = 0 :=
  ⟨image_eq_zero_of_notMem_tsupport h, by simp [gr,pd,fderiv_of_notMem_tsupport ℝ h]⟩
lemma far (i : Fin 8) (h : C1 f) (r : ℝ) (s : ∀ x, f x ≠ 0 → r+1 ≤ ‖x i‖ ∧ ∀ j ≠ i, ‖x j‖ ≤ r)
    (p : ∀ a b : Fin 8, a ≠ i → b ≠ i → a ≠ b → (a.val<4 ↔ b.val<4) → ∀ x, f (x ∘ Equiv.swap a b) = -f x) : 0 ≤ ∫ x, en f x := by
  let F (j) (x : Cf) := f (x ∘ Equiv.swap i j)
  let c (j : Fin 8) : ℝ := if j = i then 1 else if (i.val<4 ↔ j.val<4) then -1 else 0
  have hF (j) : C1 (F j) := ⟨h.d.comp (contDiff_pi.2 fun _ => contDiff_apply ℝ _ _), h.c.comp_homeomorph (LinearEquiv.funCongrLeft ℝ Space (Equiv.swap i j)).toContinuousLinearEquiv.toHomeomorph⟩
  have tF := fun j => (hF j).trial
  --> tF : ∀ (j : Fin 8), Trial (F j)
  have dF (j) : Differentiable ℝ (F j) := (hF j).d.differentiable (by simp)
  have P : Pauli 4 fun x => ∑ j, c j * F j x := by
    intro a b ab sp x
    --> a b : Fin 8;  ab : a ≠ b;  sp : ↑a < 4 ↔ ↑b < 4;  x : Fin 8 → Space
    --> ⊢ (fun x => ∑ j, c j * F j x) (x ∘ ⇑(Equiv.swap a b)) = -(fun x => ∑ j, c j * F j x) x
    wlog hb : b ≠ i generalizing a b
    --> this : ∀ (a b : Fin 8), a ≠ b → (↑a < 4 ↔ ↑b < 4) → b ≠ i → (fun x => ∑ j, c j * F j x) (x ∘ ⇑(Equiv.swap a b)) = -(fun x => ∑ j, c j * F j x) x
    --> hb : ¬b ≠ i
    · rw [Equiv.swap_comm]; /-> ⊢ (fun x => ∑ j, c j * F j x) (x ∘ ⇑(Equiv.swap b a)) = -(fun x => ∑ j, c j * F j x) x -/ exact this b a ab.symm sp.symm (by grind)
    --> hb : b ≠ i
    dsimp only
    --> ⊢ ∑ j, c j * F j (x ∘ ⇑(Equiv.swap a b)) = -∑ j, c j * F j x
    rw [← Equiv.sum_comp (Equiv.swap a b) (fun j => c j * F j x), ← sum_neg_distrib]
    --> ⊢ ∑ j, c j * F j (x ∘ ⇑(Equiv.swap a b)) = ∑ x_1, -(c ((Equiv.swap a b) x_1) * F ((Equiv.swap a b) x_1) x)
    refine sum_congr rfl fun j _ => ?_
    --> j : Fin 8;  x✝ : j ∈ univ
    --> ⊢ c j * F j (x ∘ ⇑(Equiv.swap a b)) = -(c ((Equiv.swap a b) j) * F ((Equiv.swap a b) j) x)
    by_cases ha : a = i
    --> ha : a = i
    · subst ha
      --> s : ∀ (x : Cf), f x ≠ 0 → r + 1 ≤ ‖x a‖ ∧ ∀ (j : Fin 8), j ≠ a → ‖x j‖ ≤ r
      --> p : ∀ (a_1 b : Fin 8), a_1 ≠ a → b ≠ a → a_1 ≠ b → (↑a_1 < 4 ↔ ↑b < 4) → ∀ (x : Fin 8 → Space), f (x ∘ ⇑(Equiv.swap a_1 b)) = -f x
      --> hb : b ≠ a
      by_cases h1 : j = a
      --> h1 : j = a
      · subst h1; /-> ab : j ≠ b;  sp : ↑j < 4 ↔ ↑b < 4;  s : ∀ (x : Cf), f x ≠ 0 → r + 1 ≤ ‖x j‖ ∧ ∀ (j_1 : Fin 8), j_1 ≠ j → ‖x j_1‖ ≤ r;  p : ∀ (a b : Fin 8), a ≠ j → b ≠ j → a ≠ b → (↑a < 4 ↔ ↑b < 4) → ∀ (x : Fin 8 → Space), f (x ∘ ⇑(Equiv.swap a b)) = -f x;  hb : b ≠ j  ⊢ c j * F j (x ∘ ⇑(Equiv.swap j b)) = -(c ((Equiv.swap j b) j) * F ((Equiv.swap j b) j) x) -/ simp [c,F,hb,sp]
      --> h1 : ¬j = a
      by_cases h2 : j = b
      --> h2 : j = b
      · subst h2; /-> ab : a ≠ j;  sp : ↑a < 4 ↔ ↑j < 4;  hb : j ≠ a  ⊢ c j * F j (x ∘ ⇑(Equiv.swap a j)) = -(c ((Equiv.swap a j) j) * F ((Equiv.swap a j) j) x) -/ simp [c,F,hb,sp,comp_def]
      --> h2 : ¬j = b
      rw [Equiv.swap_apply_of_ne_of_ne h1 h2]
      --> ⊢ c j * F j (x ∘ ⇑(Equiv.swap a b)) = -(c j * F j x)
      by_cases h3 : a.val<4 ↔ j.val<4
      --> h3 : ↑a < 4 ↔ ↑j < 4
      · simp only [F]; rw [← mul_neg, ← p j b h1 hb h2 (h3.symm.trans sp)]
        --> ⊢ c j * f ((x ∘ ⇑(Equiv.swap a b)) ∘ ⇑(Equiv.swap a j)) = c j * f ((x ∘ ⇑(Equiv.swap a j)) ∘ ⇑(Equiv.swap j b))
        congr 2; funext k; simp only [comp_apply]; congr 1; clear * - h1 h2 hb; /-> k : Fin 8  ⊢ (Equiv.swap a b) ((Equiv.swap a j) k) = (Equiv.swap a j) ((Equiv.swap j b) k) -/ grind
      --> h3 : ¬(↑a < 4 ↔ ↑j < 4)
      · simp [c,h1,h3]
    --> ha : ¬a = i
    · simp only [F]; rw [← mul_neg, ← p a b ha hb ab sp]
      --> ⊢ c j * f ((x ∘ ⇑(Equiv.swap a b)) ∘ ⇑(Equiv.swap i j)) = c ((Equiv.swap a b) j) * f ((x ∘ ⇑(Equiv.swap i ((Equiv.swap a b) j))) ∘ ⇑(Equiv.swap a b))
      congr 1
      --> ⊢ c j = c ((Equiv.swap a b) j)
      · simp only [c]; clear * - ha hb sp; /-> ⊢ (if j = i then 1 else if ↑i < 4 ↔ ↑j < 4 then -1 else 0) = if (Equiv.swap a b) j = i then 1 else if ↑i < 4 ↔ ↑((Equiv.swap a b) j) < 4 then -1 else 0 -/ grind
      --> ⊢ f ((x ∘ ⇑(Equiv.swap a b)) ∘ ⇑(Equiv.swap i j)) = f ((x ∘ ⇑(Equiv.swap i ((Equiv.swap a b) j))) ∘ ⇑(Equiv.swap a b))
      · congr 1; funext k; simp only [comp_apply]; congr 1
        --> k : Fin 8
        --> ⊢ (Equiv.swap a b) ((Equiv.swap i j) k) = (Equiv.swap i ((Equiv.swap a b) j)) ((Equiv.swap a b) k)
        rw [(Equiv.swap a b).injective.map_swap, Equiv.swap_apply_of_ne_of_ne (Ne.symm ha) (Ne.symm hb)]
  have S (j l) (n : l ≠ j) : tsupport (F j) ⊆ {x | ‖x l‖+1 ≤ ‖x j‖} := closure_minimal (fun x hx => by
    --> j l : Fin 8;  n : l ≠ j;  x : Cf;  hx : x ∈ support (F j)  ⊢ x ∈ {x | ‖x l‖ + 1 ≤ ‖x j‖}
    obtain ⟨a,b⟩ := s _ hx
    --> a : r + 1 ≤ ‖(x ∘ ⇑(Equiv.swap i j)) i‖
    --> b : ∀ (j_1 : Fin 8), j_1 ≠ i → ‖(x ∘ ⇑(Equiv.swap i j)) j_1‖ ≤ r
    have := b (Equiv.swap i j l) (by clear * - n; /-> ⊢ (Equiv.swap i j) l ≠ i -/ grind)
    --> this : ‖(x ∘ ⇑(Equiv.swap i j)) ((Equiv.swap i j) l)‖ ≤ r
    simp at a this ⊢; linarith) (isClosed_le (by fun_prop) (by fun_prop))
  have e (x) : en (fun x => ∑ j, c j * F j x) x = ∑ j, c j^2 * en (F j) x := by
    obtain ⟨j,hj⟩ := Finite.exists_max fun j => ‖x j‖
    --> j : Fin 8;  hj : ∀ (x_1 : Fin 8), ‖x x_1‖ ≤ ‖x j‖
    have z (l) (n : l ≠ j) := gr0 (f := F l) (x := x) fun m => by have := S l j n.symm m; simp at this; /-> l : Fin 8;  n : l ≠ j;  m : x ∈ tsupport (F l);  this : ‖x j‖ + 1 ≤ ‖x l‖  ⊢ False -/ linarith [hj l]
    --> z : ∀ (l : Fin 8), l ≠ j → F l x = 0 ∧ ∀ (i : Fin 8) (k : Fin 3), gr (F l) x i k = 0
    have g (a k) : gr (fun x => ∑ j, c j * F j x) x a k = c j * gr (F j) x a k := by
      unfold gr at *; rw [pd_sum _ fun _ _ => (dF _ _).const_mul _]; simp only [pd_const_mul]
      --> z : ∀ (l : Fin 8), l ≠ j → F l x = 0 ∧ ∀ (i : Fin 8) (k : Fin 3), pd (unitOf i k) (F l) x = 0
      --> ⊢ ∑ x_1, c x_1 * pd (unitOf a k) (F x_1) x = c j * pd (unitOf a k) (F j) x
      exact Fintype.sum_eq_single j fun l n => by simp [z l n]
    rw [Fintype.sum_eq_single j fun l n => by simp [en,ed,z l n]]
    --> ⊢ en (fun x => ∑ j, c j * F j x) x = c j ^ 2 * en (F j) x
    simp only [en,ed,g]
    --> ⊢ (∑ x_1, ∑ x_2, (c j * gr (F j) x x_1 x_2) ^ 2) / 2 + (PS co R x - E0) * (∑ j, c j * F j x) ^ 2 = c j ^ 2 * ((∑ i, ∑ k, gr (F j) x i k ^ 2) / 2 + (PS co R x - E0) * F j x ^ 2)
    rw [Fintype.sum_eq_single (f := fun j => c j*F j x) j fun l n => by simp [z l n]]
    --> ⊢ … + (PS co R x - E0) * (c j * F j x) ^ 2 = …
    simp only [mul_pow,← mul_sum]; /-> ⊢ (c j ^ 2 * ∑ i, ∑ i_1, gr (F j) x i i_1 ^ 2) / 2 + (PS co R x - E0) * (c j ^ 2 * F j x ^ 2) = … -/ ring
  have := q0 (by fun_prop) P
  --> this : 0 ≤ ∫ (x : Cf), en (fun x => ∑ j, c j * F j x) x
  simp only [e] at this
  --> this : 0 ≤ ∫ (x : Cf), ∑ j, c j ^ 2 * en (F j) x
  rw [integral_finsetSum _ fun j _ => (den (tF j)).integrable.const_mul _] at this
  --> this : 0 ≤ ∑ i, ∫ (a : Cf), c i ^ 2 * en (F i) a
  simp only [integral_const_mul,F,en_perm,integral_relabel,← sum_mul] at this
  --> this : 0 ≤ (∑ i, c i ^ 2) * ∫ (x : Config 8), en f x
  exact nonneg_of_mul_nonneg_right this (sum_pos' (fun _ _ => sq_nonneg _) ⟨i,by simp [c]⟩)
lemma flat (r ε : ℝ) (e : 0<ε) : ∃ g : Space → ℝ, Test g ∧ (∀ y, g y ≠ 0 → r ≤ ‖y‖) ∧ 0 < ∫ y, g y^2 ∧ ∫ y, gradSq g y ≤ ε*∫ y, g y^2 := …  -- left out, as it's proved elsewhere
def own (i : Fin 8) (x : Cf) := ∑ j, co (x i) (x j) + ∑ a, -ZZ a*co (x i) (R a)
def mine (i : Fin 8) (f : Cf → ℝ) (x : Cf) := (∑ k, gr f x i k^2)/2 + own i x*f x^2
def rest (i : Fin 8) (f : Cf → ℝ) (x : Cf) := en f x - mine i f x
@[fun_prop] lemma drest (i) (h : Trial f) : Decays (fun x => rest i f x) := by unfold rest mine own co gr; /-> ⊢ Decays fun x => en f x - ((∑ k, pd (unitOf i k) f x ^ 2) / 2 + (∑ j, 1 / ‖x i - x j‖ + ∑ a, -ZZ a * (1 / ‖x i - R a‖)) * f x ^ 2) -/ fun_prop
lemma indep (i x y) : PS co R (update x i y) - own i (update x i y) = PS co R x - own i x := by
  simp only [PS,own,Fin.sum_univ_succAbove _ i,sum_add_distrib,update_self,update_of_ne (Fin.succAbove_ne _ _),cod,cos y,cos (x i),← mul_sum]; ring
lemma rest_eq (i x) : rest i f x = (∑ j, ∑ k, gr f x (i.succAbove j) k^2)/2 + (PS co R x-own i x-E0)*f x^2 := by
  simp only [rest,en,ed,mine,Fin.sum_univ_succAbove _ i]; /-> ⊢ (∑ k, gr f x i k ^ 2 + ∑ i_1, ∑ k, gr f x (i.succAbove i_1) k ^ 2) / 2 + (PS co R x - E0) * f x ^ 2 - ((∑ k, gr f x i k ^ 2) / 2 + own i x * f x ^ 2) = (∑ i_1, ∑ k, gr f x (i.succAbove i_1) k ^ 2) / 2 + … -/ ring
lemma ins (i : Fin 8) {G : Cf → ℝ} (h : Integrable G) : Integrable (fun p : Space × Config 7 => G (i.insertNth p.1 p.2)) (volume.prod volume) ∧ ∫ x, G x = ∫ p : Space × Config 7, G (i.insertNth p.1 p.2) ∂(volume.prod volume) := by
  have m := (volume_preserving_piFinSuccAbove (fun _ : Fin 8 => Space) i).symm
  --> m : MeasurePreserving (⇑(MeasurableEquiv.piFinSuccAbove (fun x => Space) i).symm) volume volume
  exact ⟨m.integrable_comp_of_integrable h, (m.integral_comp' G).symm⟩
lemma slice (i : Fin 8) (h : C1 f) (p : Pauli 4 f) (y : Space) (I : Integrable fun z : Config 7 => rest i f (i.insertNth y z))
    (J : Integrable fun z : Config 7 => f (i.insertNth y z)^2) : 0 ≤ ∫ z : Config 7, rest i f (i.insertNth y z) := by
  suffices ∀ ε : ℝ, 0<ε → 0 ≤ (∫ z : Config 7, rest i f (i.insertNth y z)) + 9*ε*∫ z : Config 7, f (i.insertNth y z)^2 by
    --> this : ∀ (ε : ℝ), 0 < ε → 0 ≤ (∫ (z : Config 7), rest i f (i.insertNth y z)) + 9 * ε * ∫ (z : Config 7), f (i.insertNth y z) ^ 2
    simpa using ContinuousWithinAt.closure_le (s := Set.Ioi (0:ℝ)) (x := 0) (by simp) (by fun_prop) (by fun_prop) this
  intro ε e
  --> ε : ℝ;  e : 0 < ε
  obtain ⟨r,r0,hr⟩ := h.c.isBounded.exists_pos_norm_le
  --> r : ℝ;  r0 : r > 0;  hr : ∀ x ∈ tsupport f, ‖x‖ ≤ r
  obtain ⟨g,t,s,n,k⟩ := flat (r+1+1/ε) ε e
  --> g : Space → ℝ;  t : Test g;  s : ∀ (y : Space), g y ≠ 0 → r + 1 + 1 / ε ≤ ‖y‖
  --> n : 0 < ∫ (y : Space), g y ^ 2;  k : ∫ (y : Space), gradSq g y ≤ ε * ∫ (y : Space), g y ^ 2
  obtain ⟨r',-,hr'⟩ := t.compact.isBounded.exists_pos_norm_le
  --> r' : ℝ;  hr' : ∀ x ∈ tsupport g, ‖x‖ ≤ r'
  let F (x : Cf) := g (x i)*f (update x i y)
  have e1 : 0<1/ε := by positivity
  have S (x) (hx : F x ≠ 0) : r+1+1/ε ≤ ‖x i‖ ∧ ∀ j ≠ i, ‖x j‖ ≤ r := ⟨s _ (left_ne_zero_of_mul hx),fun j n => by
    --> x : Cf;  hx : F x ≠ 0;  j : Fin 8;  n : j ≠ i  ⊢ ‖x j‖ ≤ r
    simpa [n] using (norm_le_pi_norm _ j).trans (hr _ (subset_tsupport _ (right_ne_zero_of_mul hx)))⟩
  have u : ContDiff ℝ 1 fun x : Cf => update x i y := contDiff_pi.2 fun j => by by_cases a : j = i <;> simp [a] <;> fun_prop
  have c : C1 F := ⟨((C1.test t).d.comp (contDiff_apply ℝ _ i)).mul (h.d.comp u), .of_support_subset_isCompact (isCompact_closedBall 0 (max r r')) fun x hx => by
    --> x : Cf;  hx : x ∈ support F  ⊢ x ∈ Metric.closedBall 0 (max r r')
    rw [mem_closedBall_zero_iff,pi_norm_le_iff_of_nonneg (by positivity)]; intro j
    --> j : Fin 8  ⊢ ‖x j‖ ≤ max r r'
    by_cases a : j = i
    --> a : j = i
    · exact a ▸ le_max_of_le_right (hr' _ (subset_tsupport _ (left_ne_zero_of_mul hx)))
    --> a : ¬j = i
    · exact le_max_of_le_left ((S x hx).2 j a)⟩
  have Q := far i c r (fun x hx => ⟨by linarith [(S x hx).1],(S x hx).2⟩) fun a b ha hb ab sp x => by
    --> a b : Fin 8;  ha : a ≠ i;  hb : b ≠ i;  ab : a ≠ b;  sp : ↑a < 4 ↔ ↑b < 4;  x : Fin 8 → Space
    --> ⊢ F (x ∘ ⇑(Equiv.swap a b)) = -F x
    have z := Equiv.swap_apply_of_ne_of_ne ha.symm hb.symm
    --> z : (Equiv.swap a b) i = i
    simp only [F]; rw [← mul_neg,← p a b ab sp,update_comp_equiv]; /-> ⊢ g ((x ∘ ⇑(Equiv.swap a b)) i) * f (update (x ∘ ⇑(Equiv.swap a b)) i y) = g (x i) * f (update (x ∘ ⇑(Equiv.swap a b)) ((Equiv.symm (Equiv.swap a b)) i) y) -/ simp [z]
  --> Q : 0 ≤ ∫ (x : Cf), en F x
  have G (x j k) : gr F x j k = if j = i then pd (unit k) g (x i)*f (update x i y) else g (x i)*gr f (update x i y) j k := by
    apply pd_of_line (c.d.differentiable (by simp) _)
    --> ⊢ HasDerivAt (fun t => F (x + t • unitOf j k)) (if j = i then … else g (x i) * gr f (update x i y) j k) 0
    split_ifs with a
    --> a : j = i  ⊢ HasDerivAt (fun t => F (x + t • unitOf j k)) (pd (unit k) g (x i) * f (update x i y)) 0
    · refine HasDerivAt.congr_of_eventuallyEq (HasDerivAt.mul_const (((C1.test t).d.differentiable (by simp) (x i)).hasFDerivAt.hasLineDerivAt (unit k)) _) (.of_forall fun t => ?_)
      --> t : ℝ
      --> ⊢ (fun t => F (x + t • unitOf j k)) t = (fun y_1 => g (x i + y_1 • unit k) * f (update x i y)) t
      subst a; simp only [F]; congr 2
      --> I : Integrable (fun z => rest j f (j.insertNth y z)) volume
      --> J : Integrable (fun z => f (j.insertNth y z) ^ 2) volume
      --> S : ∀ (x : Cf), F x ≠ 0 → r + 1 + 1 / ε ≤ ‖x j‖ ∧ ∀ (j_1 : Fin 8), j_1 ≠ j → ‖x j_1‖ ≤ r
      --> u : ContDiff ℝ 1 fun x => update x j y  ⊢ (x + t • unitOf j k) j = x j + t • unit k
      · simp [unitOf]
      --> I : Integrable (fun z => rest j f (j.insertNth y z)) volume
      --> J : Integrable (fun z => f (j.insertNth y z) ^ 2) volume
      --> S : ∀ (x : Cf), F x ≠ 0 → r + 1 + 1 / ε ≤ ‖x j‖ ∧ ∀ (j_1 : Fin 8), j_1 ≠ j → ‖x j_1‖ ≤ r
      --> u : ContDiff ℝ 1 fun x => update x j y  ⊢ update (x + t • unitOf j k) j y = update x j y
      · funext l; /-> l : Fin 8  ⊢ update (x + t • unitOf j k) j y l = update x j y l -/ by_cases b : l = j <;> simp [unitOf,b]
    --> a : ¬j = i  ⊢ HasDerivAt (fun t => F (x + t • unitOf j k)) (g (x i) * gr f (update x i y) j k) 0
    · refine HasDerivAt.congr_of_eventuallyEq (HasDerivAt.const_mul _ ((h.d.differentiable (by simp) (update x i y)).hasFDerivAt.hasLineDerivAt (unitOf j k))) (.of_forall fun t => ?_)
      --> t : ℝ
      --> ⊢ (fun t => F (x + t • unitOf j k)) t = (fun y_1 => g (x i) * f (update x i y + y_1 • unitOf j k)) t
      simp only [F]; congr 2
      --> ⊢ (x + t • unitOf j k) i = x i
      · simp [unitOf,Ne.symm a]
      --> ⊢ update (x + t • unitOf j k) i y = update x i y + t • unitOf j k
      · funext l; /-> l : Fin 8  ⊢ update (x + t • unitOf j k) i y l = (update x i y + t • unitOf j k) l -/ by_cases b : l = i <;> simp [unitOf,b,Ne.symm a]
  have B (x) : en F x ≤ g (x i)^2*rest i f (update x i y) + (gradSq g (x i)/2+8*ε*g (x i)^2)*f (update x i y)^2 := by
    have a : rest i F x = g (x i)^2*rest i f (update x i y) := by
      simp only [rest_eq,indep,G,Fin.succAbove_ne,if_false,mul_pow,← mul_sum]; simp only [F]; /-> ⊢ (g (x i) ^ 2 * ∑ i_1, ∑ i_2, gr f (update x i y) (i.succAbove i_1) i_2 ^ 2) / 2 + (PS co R x - own i x - E0) * (g (x i) * f (update x i y)) ^ 2 = g (x i) ^ 2 * ((∑ j, ∑ k, gr f (update x i y) (i.succAbove j) k ^ 2) / 2 + (PS co R x - own i x - E0) * f (update x i y) ^ 2) -/ ring
    have b : own i x*F x^2 ≤ 8*ε*F x^2 := by
      by_cases z : F x = 0
      --> z : F x = 0
      · simp [z]
      --> z : ¬F x = 0
      gcongr
      --> ⊢ own i x ≤ 8 * ε
      have a (j) : co (x i) (x j) ≤ ε := by
        by_cases n : j = i
        --> n : j = i
        · simp [n,e.le]
        --> n : ¬j = i
        have : 1/ε ≤ ‖x i-x j‖ := by linarith [(S x z).1,(S x z).2 j n,norm_sub_norm_le (x i) (x j)]
        exact (one_div_le_one_div_of_le e1 this).trans (by simp)
      exact (add_le_add (sum_le_sum fun j _ => a j) (sum_nonpos fun a _ => by nlinarith [ZZ0 a,co0 (x i) (R a)])).trans (by simp)
    rw [← a]; simp only [rest,mine,G,if_true,mul_pow,← sum_mul,gradSq]
    --> ⊢ en F x ≤ en F x - ((∑ i_1, pd (unit i_1) g (x i) ^ 2) * f (update x i y) ^ 2 / 2 + own i x * F x ^ 2) + ((∑ k, pd (unit k) g (x i) ^ 2) / 2 + 8 * ε * g (x i) ^ 2) * f (update x i y) ^ 2
    have : F x = g (x i)*f (update x i y) := rfl
    rw [this] at b ⊢; /-> b : own i x * (g (x i) * f (update x i y)) ^ 2 ≤ 8 * ε * (g (x i) * f (update x i y)) ^ 2  ⊢ en F x ≤ en F x - (… + own i x * (g (x i) * f (update x i y)) ^ 2) + … -/ linarith
  obtain ⟨a,b⟩ := ins i (den c.trial).integrable
  --> a : Integrable (fun p => en F (i.insertNth p.1 p.2)) (volume.prod volume)
  --> b : ∫ (x : Cf), en F x = ∫ (p : Space × Config 7), en F (i.insertNth p.1 p.2) ∂volume.prod volume
  have i1 := Integrable.mul_prod (μ := volume) (f := fun y => g y^2) (by fun_prop) I
  --> i1 : Integrable (fun z => g z.1 ^ 2 * rest i f (i.insertNth y z.2)) (volume.prod volume)
  have i2 := Integrable.mul_prod (μ := volume) (f := fun y => gradSq g y/2+8*ε*g y^2) (by fun_prop) J
  --> i2 : Integrable (fun z => (gradSq g z.1 / 2 + 8 * ε * g z.1 ^ 2) * f (i.insertNth y z.2) ^ 2) (volume.prod volume)
  have := integral_mono a (i1.add i2) fun p => by simpa using B (i.insertNth p.1 p.2)
  --> this : ∫ (x : Space × Config 7), en F (i.insertNth x.1 x.2) ∂volume.prod volume ≤ ∫ (x : Space × Config 7), ((fun z => g z.1 ^ 2 * rest i f (i.insertNth y z.2)) + fun z => (gradSq g z.1 / 2 + 8 * ε * g z.1 ^ 2) * f (i.insertNth y z.2) ^ 2) x ∂volume.prod volume
  rw [← b,integral_add' i1 i2,integral_prod_mul (g ·^2) (fun z => rest i f (i.insertNth y z)),integral_prod_mul (fun y => gradSq g y/2+8*ε*g y^2) (fun z => f (i.insertNth y z)^2),integral_add (by fun_prop) (by fun_prop),integral_div,integral_const_mul] at this
  --> this : ∫ (x : Cf), en F x ≤ (∫ (x : Space), g x ^ 2 ∂volume) * ∫ (y_1 : Fin 7 → Space), rest i f (i.insertNth y y_1) ∂volume + ((∫ (a : Space), gradSq g a ∂volume) / 2 + 8 * ε * ∫ (a : Space), g a ^ 2 ∂volume) * ∫ (y_1 : Fin 7 → Space), f (i.insertNth y y_1) ^ 2 ∂volume
  have z : 0 ≤ ∫ z : Config 7, f (i.insertNth y z)^2 := by positivity
  refine nonneg_of_mul_nonneg_right ?_ n
  --> ⊢ 0 ≤ (∫ (y : Space), g y ^ 2) * (… + …)
  nlinarith [mul_le_mul_of_nonneg_right k z, mul_nonneg (mul_pos e n).le z]
lemma removal (i : Fin 8) (h : C1 f) (p : Pauli 4 f) {w : Space → ℝ} (t : Tempered w) (w0 : ∀ y, 0 ≤ w y) : 0 ≤ ∫ x, w (x i)*rest i f x := by
  have := h.trial
  --> this : Trial f
  obtain ⟨a,b⟩ := ins i (G := fun x => w (x i)*rest i f x) (by fun_prop)
  --> a : Integrable (fun p => w (i.insertNth p.1 p.2 i) * rest i f (i.insertNth p.1 p.2)) (volume.prod volume)
  --> b : ∫ (x : Cf), w (x i) * rest i f x = ∫ (p : Space × Config 7), w (i.insertNth p.1 p.2 i) * rest i f (i.insertNth p.1 p.2) ∂volume.prod volume
  rw [b,integral_prod _ a]; apply integral_nonneg_of_ae
  --> ⊢ 0 ≤ᵐ[volume] fun x => ∫ (y : Config 7), w (i.insertNth (x, y).1 (x, y).2 i) * rest i f (i.insertNth (x, y).1 (x, y).2)
  filter_upwards [(ins i (drest i this).integrable).1.prod_right_ae,(ins i (G := (f ·^2)) (by fun_prop)).1.prod_right_ae] with y I J
  --> y : Space;  I : Integrable (fun y_1 => rest i f (i.insertNth y y_1)) volume
  --> J : Integrable (fun y_1 => f (i.insertNth y y_1) ^ 2) volume
  --> ⊢ 0 y ≤ ∫ (y_1 : Config 7), w (i.insertNth y y_1 i) * rest i f (i.insertNth y y_1)
  simpa [integral_const_mul] using mul_nonneg (w0 y) (slice i h p y I J)
end W
end
end

-- Module Ex
section
noncomputable section
set_option maxHeartbeats 400000
namespace W
open QM Finset Function Filter Topology Asymptotics
section
variable {X : Type*} {h m n a a0 a1 b b0 b1 : X → ℝ}
abbrev fl (h : X → ℝ) := comap h (𝓝 0)
structure Ex (h m a a0 a1 : X → ℝ) : Prop where
  pos : ∀ x, 0 ≤ m x
  z : a0 =O[fl h] m
  o : a1 =O[fl h] m
  r : (fun x => a x - a0 x - h x*a1 x) =O[fl h] fun x => h x^2*m x
lemma h1 : h =O[fl h] fun _ => (1:ℝ) := tendsto_comap.isBigO_one ℝ
lemma om {l : Filter X} (p : a =O[l] fun _ => (1:ℝ)) (q : b =O[l] m) : (fun x => a x*b x) =O[l] m := by simpa using p.mul q
lemma Ex.mono (p : Ex h m a a0 a1) (l : ∀ x, m x ≤ n x) : Ex h n a a0 a1 := by
  have : m =O[fl h] n := isBigO_of_le _ fun x => abs_le_abs_of_nonneg (p.pos x) (l x)
  exact ⟨fun x => (p.pos x).trans (l x),p.z.trans this,p.o.trans this,p.r.trans ((isBigO_refl _ _).mul this)⟩
lemma Ex.cg (p : Ex h m a a0 a1) (e : ∀ x, m x = n x ∧ a x = b x ∧ a0 x = b0 x ∧ a1 x = b1 x) : Ex h n b b0 b1 := by
  simp only [forall_and,← funext_iff] at e; obtain ⟨rfl,rfl,rfl,rfl⟩ := e; /-> ⊢ Ex h m a a0 a1 -/ exact p
lemma Ex.ad (p : Ex h m a a0 a1) (q : Ex h m b b0 b1) : Ex h m (fun x => a x+b x) (fun x => a0 x+b0 x) (fun x => a1 x+b1 x) :=
  ⟨p.pos,p.z.add q.z,p.o.add q.o,(p.r.add q.r).congr_left fun x => by ring⟩
lemma Ex.add (p : Ex h m a a0 a1) (q : Ex h n b b0 b1) : Ex h (fun x => m x+n x) (fun x => a x+b x) (fun x => a0 x+b0 x) (fun x => a1 x+b1 x) :=
  (p.mono (by simp [q.pos])).ad (q.mono (by simp [p.pos]))
lemma Ex.lin (z : ∀ x, 0 ≤ m x) (p : a0 =O[fl h] m) (q : a1 =O[fl h] m) : Ex h m (fun x => a0 x+h x*a1 x) a0 a1 := ⟨z,p,q,by simp [isBigO_zero]⟩
lemma Ex.cm (p : Ex h m a a0 a1) (c : ℝ) : Ex h m (fun x => c*a x) (fun x => c*a0 x) (fun x => c*a1 x) :=
  ⟨p.pos,p.z.const_mul_left c,p.o.const_mul_left c,(p.r.const_mul_left c).congr_left fun x => by ring⟩
lemma Ex.mul (p : Ex h m a a0 a1) (q : Ex h n b b0 b1) : Ex h (fun x => m x*n x) (fun x => a x*b x) (fun x => a0 x*b0 x) (fun x => a1 x*b0 x+a0 x*b1 x) := by
  refine ⟨fun x => mul_nonneg (p.pos x) (q.pos x),p.z.mul q.z,(p.o.mul q.z).add (p.z.mul q.o),?_⟩
  --> ⊢ (fun x => a x * b x - a0 x * b0 x - h x * (a1 x * b0 x + a0 x * b1 x)) =O[fl h] fun x => h x ^ 2 * (m x * n x)
  have B := (q.z.add (om h1 q.o)).add (q.r.trans (om (by simpa using (h1 (h := h)).pow 2) (isBigO_refl _ _)))
  --> B : (fun x => b0 x + h x * b1 x + (b x - b0 x - h x * b1 x)) =O[fl h] n
  exact ((((isBigO_refl (h ·^2) _).mul (p.o.mul q.o)).add ((p.r.mul B).congr_right fun x => by ring)).add (((p.z.add (om h1 p.o)).mul q.r).congr_right fun x => by ring)).congr_left fun x => by ring
lemma Ex.sum {ι : Type*} (s : Finset ι) {m a a0 a1 : ι → X → ℝ} (p : ∀ i, Ex h (m i) (a i) (a0 i) (a1 i)) :
    Ex h (fun x => ∑ i ∈ s, m i x) (fun x => ∑ i ∈ s, a i x) (fun x => ∑ i ∈ s, a0 i x) (fun x => ∑ i ∈ s, a1 i x) := by
  induction s using Finset.cons_induction with
  --> ⊢ Ex h (fun x => ∑ i ∈ ∅, m i x) (fun x => ∑ i ∈ ∅, a i x) (fun x => ∑ i ∈ ∅, a0 i x) fun x => ∑ i ∈ ∅, a1 i x
  | empty => constructor <;> simp [isBigO_zero,-isBigO_zero_right_iff]
  --> i : ι;  h✝ : i ∉ s
  --> ih : Ex h (fun x => ∑ i ∈ s, m i x) (fun x => ∑ i ∈ s, a i x) (fun x => ∑ i ∈ s, a0 i x) fun x => ∑ i ∈ s, a1 i x
  --> ⊢ Ex h (fun x => ∑ i ∈ cons i s h✝, m i x) (fun x => ∑ i ∈ cons i s h✝, a i x) (fun x => ∑ i ∈ cons i s h✝, a0 i x) fun x => ∑ i ∈ cons i s h✝, a1 i x
  | cons i s _ ih => simpa only [sum_cons] using (p i).add ih
lemma Ex.prod {ι : Type*} (s : Finset ι) {a a1 : ι → X → ℝ} (p : ∀ i, Ex h (fun _ => 1) (a i) (fun _ => 1) (a1 i)) :
    Ex h (fun _ => 1) (fun x => ∏ i ∈ s, a i x) (fun _ => 1) (fun x => ∑ i ∈ s, a1 i x) := by
  induction s using Finset.cons_induction with
  --> ⊢ Ex h (fun x => 1) (fun x => ∏ i ∈ ∅, a i x) (fun x => 1) fun x => ∑ i ∈ ∅, a1 i x
  | empty => constructor <;> simp [isBigO_zero,isBigO_refl,-isBigO_one_iff]
  --> i : ι;  h✝ : i ∉ s
  --> ih : Ex h (fun x => 1) (fun x => ∏ i ∈ s, a i x) (fun x => 1) fun x => ∑ i ∈ s, a1 i x
  --> ⊢ Ex h (fun x => 1) (fun x => ∏ i ∈ cons i s h✝, a i x) (fun x => 1) fun x => ∑ i ∈ cons i s h✝, a1 i x
  | cons i s _ ih => simpa only [sum_cons,prod_cons,mul_one,one_mul] using (p i).mul ih
lemma Ex.det {A : X → Fin 3 → Fin 3 → ℝ} (p : ∀ k l, (A · k l) =O[fl h] fun _ => (1:ℝ)) :
    Ex h (fun _ => 1) (fun x => (Matrix.of fun k l => (if k = l then 1 else 0)+h x*A x l k).det) (fun _ => 1) (fun x => ∑ k, A x k k) := by
  have e (k l) := Ex.lin (by simp) (isBigO_const_one ℝ (if k = l then (1:ℝ) else 0) _) (p l k)
  --> e : ∀ (k l : Fin 3), Ex h (fun _x => 1) (fun x => (if k = l then 1 else 0) + h x * A x l k) (fun _x => if k = l then 1 else 0) fun x => A x l k
  have t (a b c) := ((e 0 a).mul (e 1 b)).mul (e 2 c)
  refine ((((t 0 1 2).ad (t 1 2 0)).ad (t 2 0 1)).ad ((((t 0 2 1).ad (t 1 0 2)).ad (t 2 1 0)).cm (-1))).cg fun x => ?_
  --> x : X  ⊢ (long)
  simp [Matrix.det_fin_three,Fin.sum_univ_three]; ring
lemma Ex.kin {A : X → Fin 3 → Fin 3 → ℝ} (b : ∀ k l, (A · k l) =O[fl h] fun _ => (1:ℝ)) (p g : X → Fin 3 → ℝ) (e : ∀ x k, g x k = p x k+h x*∑ l, A x k l*p x l) :
    Ex h (fun x => ∑ k, g x k^2) (fun x => ∑ k, p x k^2) (fun x => ∑ k, g x k^2) (fun x => -2*∑ k, ∑ l, A x k l*(g x k*g x l)) := by
  have P (k) : (p · k) =O[fl h] p := isBigO_pi.1 (isBigO_refl _ _) k
  have a (k) : (fun x => ∑ l, A x k l*p x l) =O[fl h] (‖p ·‖) := IsBigO.fun_sum fun l _ => om (b k l) (P l).norm_right
  have o : (fun x => g x-p x) =o[fl h] p := isLittleO_pi.2 fun k => by
    --> k : Fin 3  ⊢ (fun x => (g x - p x) k) =o[fl h] p
    simpa [e] using ((isLittleO_one_iff ℝ).2 tendsto_comap).mul_isBigO (a k)
  have pg : p =O[fl h] g := by simpa using o.right_isBigO_add
  have G : g =O[fl h] fun x => √(∑ k, g x k^2) := isBigO_pi.2 fun k => isBigO_of_le _ fun x =>
    (Real.abs_le_sqrt (single_le_sum (f := (g x ·^2)) (fun _ _ => sq_nonneg _) (mem_univ k))).trans (le_abs_self _)
  have M {u v : X → ℝ} (s : u =O[fl h] g) (t : v =O[fl h] g) : (fun x => u x*v x) =O[fl h] fun x => ∑ k, g x k^2 :=
    ((s.trans G).mul (t.trans G)).congr_right fun x => Real.mul_self_sqrt (by positivity)
  have Q (k) : (g · k) =O[fl h] g := isBigO_pi.1 (isBigO_refl _ _) k
  have a' (k) := (a k).of_norm_right.trans pg
  --> a' : ∀ (k : Fin 3), (fun x => ∑ l, A x k l * p x l) =O[fl h] g
  refine ⟨fun _ => by positivity,isBigO_refl _ _,(IsBigO.fun_sum fun k _ => IsBigO.fun_sum fun l _ => om (b k l) (M (Q k) (Q l))).const_mul_left _,?_⟩
  --> ⊢ (fun x => ∑ k, p x k ^ 2 - ∑ k, g x k ^ 2 - h x * (-2 * ∑ k, ∑ l, A x k l * (g x k * g x l))) =O[fl h] fun x => h x ^ 2 * ∑ k, g x k ^ 2
  refine ((isBigO_refl (h ·^2) _).mul (IsBigO.fun_sum (s := univ) fun k _ => (M (a' k) (a' k)).add ((IsBigO.fun_sum (s := univ) fun l _ => om (b k l) (M (Q k) (a' l))).const_mul_left 2))).congr_left fun x => ?_
  --> x : X
  --> ⊢ h x ^ 2 * ∑ c, ((∑ l, A x c l * p x l) * ∑ l, A x c l * p x l + 2 * ∑ c_1, A x c c_1 * (g x c * ∑ l, A x c_1 l * p x l)) = …
  simp only [e,Fin.sum_univ_three]; ring
end
def sec (v : Space → Space) (a b : Space) := inner ℝ (a-b) (v a-v b)/‖a-b‖^3
variable {v : Space → Space} {L : NNReal}
lemma secb (l : LipschitzWith L v) (a b) : |sec v a b| ≤ L*co a b := by
  by_cases z : ‖a-b‖ = 0
  --> z : ‖a - b‖ = 0
  · simp [sec,co,z]
  --> z : ¬‖a - b‖ = 0
  rw [sec,abs_div,abs_pow,abs_norm]; grw [abs_real_inner_le_norm,l.norm_sub_le]; unfold co; apply le_of_eq; /-> ⊢ ‖a - b‖ * (↑L * ‖a - b‖) / ‖a - b‖ ^ 3 = ↑L * (1 / ‖a - b‖) -/ field_simp
lemma cob (r d : Space) (h : ℝ) (l : ‖d‖ ≤ L*‖r‖) (s : |h| * L ≤ 1/2) : |1/‖r+h•d‖-1/‖r‖+h*(inner ℝ r d/‖r‖^3)| ≤ 4*L^2*(h^2*(1/‖r‖)) := by
  by_cases z : r = 0
  --> z : r = 0
  · simp_all
  --> z : ¬r = 0
  have r0 := norm_pos_iff.2 z
  --> r0 : 0 < ‖r‖
  have a : |‖r+h•d‖-‖r‖| ≤ |h| * L*‖r‖ := by
    grw [abs_norm_sub_norm_le]; simp [norm_smul]; grw [l]; /-> ⊢ |h| * (↑L * ‖r‖) ≤ |h| * ↑L * ‖r‖ -/ linarith
  have b : ‖r+h•d‖^2 = ‖r‖^2+2*h*inner ℝ r d+h^2*‖d‖^2 := by
    rw [norm_add_sq_real,inner_smul_right,norm_smul,mul_pow]; simp; /-> ⊢ 2 * (h * inner ℝ r d) = 2 * h * inner ℝ r d -/ ring
  generalize ‖r+h•d‖ = n at *
  --> n : ℝ;  a : |n - ‖r‖| ≤ |h| * ↑L * ‖r‖;  b : n ^ 2 = ‖r‖ ^ 2 + 2 * h * inner ℝ r d + h ^ 2 * ‖d‖ ^ 2
  --> ⊢ |1 / n - 1 / ‖r‖ + h * (inner ℝ r d / ‖r‖ ^ 3)| ≤ 4 * ↑L ^ 2 * (h ^ 2 * (1 / ‖r‖))
  have c : ‖r‖/2 ≤ n := by nlinarith [(abs_le.1 a).1]
  have n0 : 0<n := by linarith
  have : 1/n-1/‖r‖+h*(inner ℝ r d/‖r‖^3) = |n-‖r‖|^2*(1/(n*‖r‖^2)+1/(2*‖r‖^3)) - h^2*‖d‖^2/(2*‖r‖^3) := by
    rw [sq_abs]; field_simp; /-> ⊢ (‖r‖ ^ 2 * (‖r‖ - n) + n * h * inner ℝ r d) * 2 = (n - ‖r‖) ^ 2 * (‖r‖ * 2 + n) - n * h ^ 2 * ‖d‖ ^ 2 -/ linear_combination -n*b
  rw [this]; apply abs_sub_le_of_nonneg_of_le (by positivity) _ (by positivity)
  --> ⊢ h ^ 2 * ‖d‖ ^ 2 / (2 * ‖r‖ ^ 3) ≤ 4 * ↑L ^ 2 * (h ^ 2 * (1 / ‖r‖))
  · grw [l]; field_simp; /-> ⊢ h ^ 2 * ↑L ^ 2 ≤ h ^ 2 * ↑L ^ 2 * 2 * 4 -/ nlinarith [sq_nonneg (h*L)]
  --> ⊢ |n - ‖r‖| ^ 2 * (1 / (n * ‖r‖ ^ 2) + 1 / (2 * ‖r‖ ^ 3)) ≤ 4 * ↑L ^ 2 * (h ^ 2 * (1 / ‖r‖))
  · grw [a,← c]; field_simp; rw [sq_abs]; /-> ⊢ h ^ 2 * ↑L ^ 2 * (2 ^ 2 + 1) ≤ ↑L ^ 2 * 2 * 4 * h ^ 2 -/ nlinarith [sq_nonneg (h*L)]
lemma small (L : NNReal) : ∀ᶠ h : ℝ in 𝓝 0, |h| * L < 1/2 := ContinuousAt.eventually_lt (by fun_prop) (by fun_prop) (by simp)
lemma Ex.co {X : Type*} (l : LipschitzWith L v) (h : X → ℝ) (a b : X → Space) : Ex h (fun x => co (a x) (b x)) (fun x => co (a x+h x•v (a x)) (b x+h x•v (b x))) (fun x => co (a x) (b x)) (fun x => -sec v (a x) (b x)) := by
  refine ⟨fun _ => co0 _ _,isBigO_refl _ _,isBigO_of_le' _ (c := L) fun x => by simpa [abs_of_nonneg (co0 _ _)] using secb l _ _,.of_bound (4*L^2) ?_⟩
  --> ⊢ ∀ᶠ (x : X) in fl h, ‖… - W.co (a x) (b x) - h x * -sec v (a x) (b x)‖ ≤ 4 * ↑L ^ 2 * ‖h x ^ 2 * W.co (a x) (b x)‖
  filter_upwards [(small L).comap h] with x s
  --> x : X;  s : |h x| * ↑L < 1 / 2
  simpa [W.co,sec,smul_sub,add_sub_add_comm] using cob _ _ (h x) (l.norm_sub_le (a x) (b x)) s.le
def A (v : Space → Space) (k l : Fin 3) (y : Space) := fderiv ℝ v y (unit k) l
def Dv (v : Space → Space) (y : Space) := ∑ k, A v k k y
def Wt (x : Cf) := ∑ i, ∑ j, co (x i) (x j) + ∑ i, ∑ a, co (x i) (R a) + ∑ a, ∑ b, co (R a) (R b) + 1
def mm (x : Cf) (u : ℝ) (p : Fin 8 → Fin 3 → ℝ) := ∑ i, ∑ k, p i k^2 + Wt x*u^2
def St (v : Space → Space) (x : Cf) (u : ℝ) (g : Fin 8 → Fin 3 → ℝ) := ∑ i, ∑ k, ∑ l, A v k l (x i)*(g i k*g i l) + PS (sec v) R x*u^2
def Jc (v : Space → Space) (h : ℝ) (x : Cf) := ∏ i, (Matrix.of fun k l => (if k = l then 1 else 0)+h*A v l k (x i)).det
lemma Ab (l : LipschitzWith L v) (k j y) : |A v k j y| ≤ L := by
  refine (PiLp.norm_apply_le (fderiv ℝ v y (unit k)) j).trans ?_
  --> ⊢ ‖(fderiv ℝ v y) (unit k)‖ ≤ ↑L
  simpa [unit] using (fderiv ℝ v y).le_of_opNorm_le (norm_fderiv_le_of_lipschitz ℝ l) (unit k)
lemma AO {X : Type*} (l : LipschitzWith L v) (F : Filter X) (y : X → Space) (k j) : (fun x => A v k j (y x)) =O[F] fun _ => (1:ℝ) :=
  isBigO_of_le' _ (c := L) fun x => by simpa using Ab l _ _ _
lemma Jpos (l : LipschitzWith L v) : ∀ᶠ h in 𝓝 0, ∀ x, 0 < Jc v h x := by
  have e := Ex.prod univ fun i => Ex.det (AO l (fl Prod.fst) fun x : ℝ × Cf => x.2 i)
  --> e : Ex Prod.fst (fun x => 1) (fun x => ∏ i, (Matrix.of fun k l => (if k = l then 1 else 0) + x.1 * A v l k (x.2 i)).det) (fun x => 1) fun x => ∑ i, ∑ k, A v k k (x.2 i)
  have t : Tendsto (Prod.fst : ℝ × Cf → ℝ) (fl Prod.fst) (𝓝 0) := tendsto_comap
  have a := (e.r.trans_tendsto (by simpa using t.pow 2)).add (((isBigO_refl Prod.fst _).mul e.o).trans_tendsto (by simpa using t))
  --> a : Tendsto (fun x => ∏ i, (Matrix.of fun k l => (if k = l then 1 else 0) + x.1 * A v l k (x.2 i)).det - 1 - x.1 * ∑ i, ∑ k, A v k k (x.2 i) + x.1 * ∑ i, ∑ k, A v k k (x.2 i)) (fl Prod.fst) (𝓝 (0 + 0))
  filter_upwards [eventually_comap.1 (a.eventually_const_lt (u := -1) (by simp))] with h H x
  --> h : ℝ
  --> H : ∀ (a : ℝ × Cf), a.1 = h → -1 < ∏ i, (Matrix.of fun k l => (if k = l then 1 else 0) + a.1 * A v l k (a.2 i)).det - 1 - a.1 * ∑ i, ∑ k, A v k k (a.2 i) + a.1 * ∑ i, ∑ k, A v k k (a.2 i)
  --> x : Cf
  have := H (h,x) rfl; unfold Jc; dsimp only at this; /-> this : -1 < ∏ i, (Matrix.of fun k l => (if k = l then 1 else 0) + h * A v l k (x i)).det - 1 - h * ∑ i, ∑ k, A v k k (x i) + h * ∑ i, ∑ k, A v k k (x i)  ⊢ 0 < ∏ i, (Matrix.of fun k l => (if k = l then 1 else 0) + h * A v l k (x i)).det -/ linarith
lemma expand (l : LipschitzWith L v) (κ : ℝ) : ∃ C>0, ∀ᶠ h in 𝓝 0, ∀ x u p g, (∀ i k, g i k = p i k+h*∑ j, A v k j (x i)*p i j) →
    |Jc v h x*ed (fun a => R a+h•v (R a)) (E0+h*κ) (fun i => x i+h•v (x i)) u p - ed R E0 x u g - h*((∑ i, Dv v (x i))*ed R E0 x u g - St v x u g - κ*u^2)| ≤ C*(h^2*mm x u g) := by
  let X := ℝ × Cf × ℝ × (Fin 8 → Fin 3 → ℝ)
  let h : X → ℝ := Prod.fst
  let g (x : X) (i k) := x.2.2.2 i k+h x*∑ j, A v k j (x.2.1 i)*x.2.2.2 i j
  have a (i) := AO l (fl h) fun x => x.2.1 i
  --> a : ∀ (i : Fin 8) (k j : Fin 3), (fun x => A v k j (x.2.1 i)) =O[fl h] fun x => 1
  have J := Ex.prod univ fun i => Ex.det (a i)
  --> J : Ex h (fun x => 1) (fun x => ∏ i, (Matrix.of fun k l => (if k = l then 1 else 0) + h x * A v l k (x.2.1 i)).det) (fun x => 1) fun x => ∑ i, ∑ k, A v k k (x.2.1 i)
  have K := (Ex.sum univ fun i => Ex.kin (a i) (·.2.2.2 i) (g · i) fun _ _ => rfl).cm (1/2)
  --> K : Ex h (fun x => ∑ i, ∑ k, g x i k ^ 2) (fun x => 1 / 2 * ∑ i, ∑ k, x.2.2.2 i k ^ 2) (fun x => 1 / 2 * ∑ i, ∑ k, g x i k ^ 2) fun x => 1 / 2 * ∑ i, -2 * ∑ k, ∑ l, A v k l (x.2.1 i) * (g x i k * g x i l)
  have V1 := Ex.sum univ fun i => Ex.sum univ fun j => (Ex.co l h (·.2.1 i) (·.2.1 j)).cm (1/2)
  --> V1 : Ex h (fun x => ∑ i, ∑ i_1, co (x.2.1 i) (x.2.1 i_1)) (fun x => ∑ i, ∑ i_1, 1 / 2 * co (x.2.1 i + h x • v (x.2.1 i)) (x.2.1 i_1 + h x • v (x.2.1 i_1))) (fun x => ∑ i, ∑ i_1, 1 / 2 * co (x.2.1 i) (x.2.1 i_1)) fun x => ∑ i, ∑ i_1, 1 / 2 * -sec v (x.2.1 i) (x.2.1 i_1)
  have V2 := Ex.sum univ fun i => Ex.sum univ fun a => (Ex.co l h (·.2.1 i) (fun _ => R a)).cm (-ZZ a)
  --> V2 : Ex h (fun x => ∑ i, ∑ i_1, co (x.2.1 i) (R i_1)) (fun x => ∑ i, ∑ i_1, -ZZ i_1 * co (x.2.1 i + h x • v (x.2.1 i)) (R i_1 + h x • v (R i_1))) (fun x => ∑ i, ∑ i_1, -ZZ i_1 * co (x.2.1 i) (R i_1)) fun x => ∑ i, ∑ i_1, -ZZ i_1 * -sec v (x.2.1 i) (R i_1)
  have V3 := Ex.sum univ fun a => Ex.sum univ fun b => (Ex.co l h (fun _ => R a) (fun _ => R b)).cm (ZZ a*ZZ b/2)
  --> V3 : Ex h (fun x => ∑ i, ∑ i_1, co (R i) (R i_1)) (fun x => ∑ i, ∑ i_1, ZZ i * ZZ i_1 / 2 * co (R i + h x • v (R i)) (R i_1 + h x • v (R i_1))) (fun x => ∑ i, ∑ i_1, ZZ i * ZZ i_1 / 2 * co (R i) (R i_1)) fun x => ∑ i, ∑ i_1, ZZ i * ZZ i_1 / 2 * -sec v (R i) (R i_1)
  have V4 := Ex.lin (h := h) (by simp) (isBigO_const_one ℝ (-E0) _) (isBigO_const_one ℝ (-κ) _)
  --> V4 : Ex h (fun _x => 1) (fun x => -E0 + h x * -κ) (fun _x => -E0) fun _x => -κ
  have U := Ex.lin (h := h) (m := (·.2.2.1^2)) (fun _ => sq_nonneg _) (isBigO_refl _ _) (isBigO_zero _ _)
  --> U : Ex h (fun x => x.2.2.1 ^ 2) (fun x => x.2.2.1 ^ 2 + h x * 0) (fun x => x.2.2.1 ^ 2) fun _x => 0
  have T := J.mul (K.add ((((V1.add V2).add V3).add V4).mul U))
  obtain ⟨C,c,H⟩ := T.r.exists_pos
  --> C : ℝ;  c : C > 0
  refine ⟨C,c,?_⟩
  --> ⊢ ∀ᶠ (h : ℝ) in 𝓝 0, ∀ (x : Cf) (u : ℝ) (p g : Fin 8 → Fin 3 → ℝ), (∀ (i : Fin 8) (k : Fin 3), g i k = p i k + h * ∑ j, A v k j (x i) * p i j) → |Jc v h x * ed (fun a => R a + h • v (R a)) (E0 + h * κ) (fun i => x i + h • v (x i)) u p - ed R E0 x u g - h * ((∑ i, Dv v (x i)) * ed R E0 x u g - St v x u g - κ * u ^ 2)| ≤ C * (h ^ 2 * mm x u g)
  filter_upwards [eventually_comap.1 H.bound] with t H x u p g' e
  --> t : ℝ;  x : Cf;  u : ℝ;  p g' : Fin 8 → Fin 3 → ℝ
  --> e : ∀ (i : Fin 8) (k : Fin 3), g' i k = p i k + t * ∑ j, A v k j (x i) * p i j
  --> ⊢ |Jc v t x * ed (fun a => R a + t • v (R a)) (E0 + t * κ) (fun i => x i + t • v (x i)) u p - ed R E0 x u g' - t * ((∑ i, Dv v (x i)) * ed R E0 x u g' - St v x u g' - κ * u ^ 2)| ≤ C * (t ^ 2 * mm x u g')
  obtain rfl : g' = g (t,x,u,p) := by funext i k; /-> i : Fin 8;  k : Fin 3  ⊢ g' i k = g (t, x, u, p) i k -/ exact e i k
  --> ⊢ |… - ed R E0 x u (g (t, x, u, p)) - t * ((∑ i, Dv v (x i)) * ed R E0 x u (g (t, x, u, p)) - St v x u (g (t, x, u, p)) - κ * u ^ 2)| ≤ C * (t ^ 2 * mm x u (g (t, x, u, p)))
  have := H (t,x,u,p) rfl
  rw [Real.norm_of_nonneg (mul_nonneg (sq_nonneg _) (T.pos _)),Real.norm_eq_abs] at this
  refine le_trans (le_of_eq (congrArg _ ?_)) (this.trans (le_of_eq ?_))
  · simp only [Jc,ed,St,PS,NN,Dv,h,mul_neg,sum_neg_distrib,← mul_sum]; ring
  --> ⊢ C * (h (t, x, u, p) ^ 2 * (1 * (∑ i, ∑ k, g (t, x, u, p) i k ^ 2 + (∑ i, ∑ i_1, co ((t, x, u, p).2.1 i) ((t, x, u, p).2.1 i_1) + ∑ i, ∑ i_1, co ((t, x, u, p).2.1 i) (R i_1) + ∑ i, ∑ i_1, co (R i) (R i_1) + 1) * (t, x, u, p).2.2.1 ^ 2))) = …
  · simp only [mm,Wt,h,one_mul]
lemma warp (l : LipschitzWith L v) (d : ContDiff ℝ 1 v) : ∀ᶠ h in 𝓝 0, ∃ Φ : Cf ≃ₜ Cf, (∀ x, Φ x = fun i => x i+h•v (x i)) ∧ ContDiff ℝ 1 Φ ∧ ContDiff ℝ 1 Φ.symm ∧
    (∀ G : Cf → ℝ, Integrable G → Integrable (fun x => Jc v h x*G (Φ x)) ∧ ∫ x, G x = ∫ x, Jc v h x*G (Φ x)) ∧
    ∀ ψ, ContDiff ℝ 1 ψ → ∀ x i k, gr (ψ ∘ Φ) x i k = gr ψ (Φ x) i k+h*∑ j, A v k j (x i)*gr ψ (Φ x) i j := by
  filter_upwards [Jpos l,small L] with h J s
  --> h : ℝ;  J : ∀ (x : Cf), 0 < Jc v h x;  s : |h| * ↑L < 1 / 2
  have ap : ApproximatesLinearOn (fun (x : Cf) i => x i+h•v (x i)) (ContinuousLinearEquiv.refl ℝ Cf : Cf →L[ℝ] Cf) .univ (1/2) := fun x _ y _ => by
    --> x : Cf;  x✝¹ : x ∈ Set.univ;  y : Cf;  x✝ : y ∈ Set.univ
    --> ⊢ ‖(fun x i => x i + h • v (x i)) x - (fun x i => x i + h • v (x i)) y - ↑(ContinuousLinearEquiv.refl ℝ Cf) (x - y)‖ ≤ ↑(1 / 2) * ‖x - y‖
    rw [pi_norm_le_iff_of_nonneg (by positivity)]; intro i
    --> i : Fin 8  ⊢ ‖(… - …) i‖ ≤ ↑(1 / 2) * ‖x - y‖
    simp [add_sub_add_comm,← smul_sub,norm_smul]
    --> ⊢ |h| * ‖v (x i) - v (y i)‖ ≤ 2⁻¹ * ‖x - y‖
    grw [l.norm_sub_le,← mul_assoc,s,← norm_le_pi_norm (x-y) i]; /-> ⊢ 1 / 2 * ‖x i - y i‖ ≤ 2⁻¹ * ‖(x - y) i‖ -/ simp
  obtain ⟨Φ,e⟩ : ∃ Φ : Cf ≃ₜ Cf, ⇑Φ = fun x i => x i+h•v (x i) := ⟨ap.toHomeomorph _ (.inr (by simp; norm_num)),rfl⟩
  let B (x : Cf) : Cf →L[ℝ] Cf := .pi fun i => (.id ℝ Space+h•fderiv ℝ v (x i)).comp (.proj i)
  have D (x) : HasFDerivAt Φ (B x) x := by
    rw [e]; /-> ⊢ HasFDerivAt (fun x i => x i + h • v (x i)) (B x) x -/ exact hasFDerivAt_pi.2 fun i => HasFDerivAt.comp (g := fun y => y+h•v y) (f := fun x : Cf => x i) x ((hasFDerivAt_id _).add ((d.differentiable (by simp) (x i)).hasFDerivAt.const_smul h)) (hasFDerivAt_apply i x)
  have T (x) : (B x).det = Jc v h x := by
    rw [ContinuousLinearMap.det_pi]; refine prod_congr rfl fun i _ => ?_
    --> i : Fin 8;  x✝ : i ∈ univ
    --> ⊢ (ContinuousLinearMap.id ℝ Space + h • fderiv ℝ v (x i)).det = (Matrix.of fun k l => (if k = l then 1 else 0) + h * A v l k (x i)).det
    rw [ContinuousLinearMap.det,← LinearMap.det_toMatrix (EuclideanSpace.basisFun (Fin 3) ℝ).toBasis]
    --> ⊢ ((LinearMap.toMatrix (EuclideanSpace.basisFun (Fin 3) ℝ).toBasis (EuclideanSpace.basisFun (Fin 3) ℝ).toBasis) ↑…).det = …
    congr 1; ext k j; /-> k j : Fin 3  ⊢ … (↑…) k j = Matrix.of (fun k l => …) k j -/ simp [LinearMap.toMatrix_apply,A,unit,Matrix.one_apply]
  have c : ContDiff ℝ 1 Φ := by rw [e]; /-> ⊢ ContDiff ℝ 1 fun x i => x i + h • v (x i) -/ fun_prop
  refine ⟨Φ,congrFun e,c,Φ.contDiff_symm (f₀' := fun x => (B x).toContinuousLinearEquivOfDetNeZero (T x ▸ (J x).ne')) (by simpa using D) c,fun G I => ⟨?_,?_⟩,fun ψ p x i k => ?_⟩
  --> G : Cf → ℝ;  I : Integrable G volume  ⊢ Integrable (fun x => Jc v h x * G (Φ x)) volume
  · simpa [T,abs_of_pos (J _),I] using integrableOn_image_iff_integrableOn_abs_det_fderiv_smul volume .univ (fun x _ => (D x).hasFDerivWithinAt) Φ.injective.injOn G
  --> G : Cf → ℝ;  I : Integrable G volume  ⊢ ∫ (x : Cf), G x = ∫ (x : Cf), Jc v h x * G (Φ x)
  · simpa [T,abs_of_pos (J _)] using integral_image_eq_integral_abs_det_fderiv_smul volume .univ (fun x _ => (D x).hasFDerivWithinAt) Φ.injective.injOn G
  --> ψ : Cf → ℝ;  p : ContDiff ℝ 1 ψ;  x : Cf;  i : Fin 8;  k : Fin 3
  have : B x (unitOf i k) = unitOf i k+h•∑ j, A v k j (x i)•unitOf i j := by
    ext a b; /-> a : Fin 8;  b : Fin 3  ⊢ ((B x) (unitOf i k) a).ofLp b = ((unitOf i k + h • ∑ j, A v k j (x i) • unitOf i j) a).ofLp b -/ by_cases z : a = i <;> simp [B,unitOf,z,unit,A,Pi.single_apply]
  simp [gr,pd,((p.differentiable (by simp) _).hasFDerivAt.comp x (D x)).fderiv,this]
end W
end
end

-- Module Slope
section
noncomputable section
set_option maxHeartbeats 400000
namespace W
open QM Finset Function Filter Topology
variable {v : Space → Space} {L : NNReal} {f : Cf → ℝ}
def md (f : Cf → ℝ) (x) := mm x (f x) (gr f x)
lemma Wt1 (x) : 1 ≤ Wt x := by unfold Wt co; rw [le_add_iff_nonneg_left]; /-> ⊢ 0 ≤ ∑ i, ∑ j, 1 / ‖x i - x j‖ + ∑ i, ∑ a, 1 / ‖x i - R a‖ + ∑ a, ∑ b, 1 / ‖R a - R b‖ -/ positivity
lemma mWt : Mild Wt := by unfold Wt co; /-> ⊢ Mild fun x => ∑ i, ∑ j, 1 / ‖x i - x j‖ + ∑ i, ∑ a, 1 / ‖x i - R a‖ + ∑ a, ∑ b, 1 / ‖R a - R b‖ + 1 -/ fun_prop
@[fun_prop] lemma dmd (h : Trial f) : Decays fun x => md f x := by have := mWt.weight; unfold md mm gr; /-> this : Weight Wt  ⊢ Decays fun x => ∑ i, ∑ k, pd (unitOf i k) f x ^ 2 + Wt x * f x ^ 2 -/ fun_prop
lemma dSt (l : LipschitzWith L v) (h : Trial f) : Decays fun x => St v x (f x) (gr f x) := by
  have c := l.continuous
  --> c : Continuous v
  have a (k j) (i : Fin 8) : Slow fun x : Cf => A v k j (x i) := ⟨((EuclideanSpace.proj (𝕜 := ℝ) j).continuous.measurable.comp (measurable_fderiv_apply_const ℝ v (unit k))).comp (measurable_pi_apply i),L,0,fun _ => by simpa using Ab l _ _ _⟩
  have s (a b : Cf → Space) (_ : Continuous a) (_ : Continuous b) (w : Weight fun x => co (a x) (b x)) : Weight fun x => sec v (a x) (b x) :=
    (w.const_mul L).mono (Measurable.aestronglyMeasurable (by unfold sec; fun_prop)) fun _ => secb l _ _
  have : Weight fun x => PS (sec v) R x := by
    unfold PS; /-> ⊢ Weight fun x => ∑ i, ∑ j, 1 / 2 * sec v (x i) (x j) + ∑ i, ∑ a, -ZZ a * sec v (x i) (R a) + NN (sec v) R -/ refine Weight.add (Weight.add ?_ ?_) (Weight.const _) <;> exact Weight.sum _ fun i _ => Weight.sum _ fun j _ => (s _ _ (by fun_prop) (by fun_prop) (by unfold co; fun_prop)).const_mul _
  refine Decays.add (Rapid.decays (Rapid.sum _ fun i _ => Rapid.sum _ fun k _ => Rapid.sum _ fun j _ => ?_)) (this.mul_rapid (h.rapid.pow 2))
  --> i : Fin 8;  x✝² : i ∈ univ;  k : Fin 3;  x✝¹ : k ∈ univ;  j : Fin 3;  x✝ : j ∈ univ
  --> ⊢ Rapid fun x => A v k j (x i) * (gr f x i k * gr f x i j)
  exact Rapid.slow_mul ((Rapid.pd h _).mul_slow (Rapid.pd h _).slow) (a k j i)
lemma coer : ∃ C>0, ∀ f, Trial f → (∫ x, md f x) ≤ C*(∫ x, f x^2)+4*∫ x, en f x := by
  have m : Mild fun x => Wt x-4*(PS co R x-E0) := by unfold Wt PS co; /-> ⊢ Mild fun x => ∑ i, ∑ j, 1 / ‖x i - x j‖ + ∑ i, ∑ a, 1 / ‖x i - R a‖ + ∑ a, ∑ b, 1 / ‖R a - R b‖ + 1 - 4 * (∑ i, ∑ j, 1 / 2 * (1 / ‖x i - x j‖) + ∑ i, ∑ a, -ZZ a * (1 / ‖x i - R a‖) + NN (fun a b => 1 / ‖a - b‖) R - E0) -/ fun_prop
  obtain ⟨C,H⟩ := m.small 1 one_pos
  --> C : ℝ
  --> H : ∀ (ψ : Config 8 → ℝ), Test ψ → ∫ (x : Config 8), |Wt x - 4 * (PS co R x - E0)| * ψ x ^ 2 ≤ (1 * ∑ i, ∫ (x : Config 8), gradSqOf i ψ x) + C * ∫ (x : Config 8), ψ x ^ 2
  refine ⟨|C|+1,by positivity,fun f t => ?_⟩
  --> f : Cf → ℝ;  t : Trial f
  --> ⊢ ∫ (x : Cf), md f x ≤ ((|C| + 1) * ∫ (x : Cf), f x ^ 2) + 4 * ∫ (x : Cf), en f x
  obtain ⟨F,a⟩ := t.exists_approximates
  --> F : ℕ → Cf → ℝ;  a : Approximates F f
  have w := m.weight.abs
  --> w : Weight fun x => |Wt x - 4 * (PS co R x - E0)|
  have := le_of_tendsto_of_tendsto' (a.value.sq.integral_mul w) (((tendsto_finsetSum univ fun i _ => (a.gradSqOf i).integral).const_mul 1).add (a.value.sq.integral.const_mul C)) fun n => H _ (a.test n)
  --> this : ∫ (x : Cf), |Wt x - 4 * (PS co R x - E0)| * f x ^ 2 ≤ (1 * ∑ c, ∫ (x : Config 8), gradSqOf c f x) + C * ∫ (x : Cf), f x ^ 2
  have i := w.mul_rapid (g := (f ·^2)) (by fun_prop) |>.integrable
  --> i : Integrable (fun x => |Wt x - 4 * (PS co R x - E0)| * f x ^ 2) volume
  have b : ∫ x, (md f x+∑ i, gradSqOf i f x-4*en f x) ≤ _ := integral_mono (by fun_prop) i fun x => by
    --> x : Cf  ⊢ md f x + ∑ i, gradSqOf i f x - 4 * en f x ≤ |Wt x - 4 * (PS co R x - E0)| * f x ^ 2
    dsimp only; grw [← le_abs_self]; simp only [md,mm,en,ed,gr,gradSqOf]; /-> ⊢ ∑ i, ∑ k, pd (unitOf i k) f x ^ 2 + Wt x * f x ^ 2 + ∑ i, ∑ k, pd (unitOf i k) f x ^ 2 - 4 * ((∑ i, ∑ k, pd (unitOf i k) f x ^ 2) / 2 + (PS co R x - E0) * f x ^ 2) ≤ (Wt x - 4 * (PS co R x - E0)) * f x ^ 2 -/ linarith
  --> b : ∫ (x : Cf), md f x + ∑ i, gradSqOf i f x - 4 * en f x ≤ ∫ (x : Cf), |Wt x - 4 * (PS co R x - E0)| * f x ^ 2
  simp (disch := fun_prop) only [integral_add,integral_sub,integral_finsetSum,integral_const_mul] at b
  --> b : ((∫ (a : Cf), md f a) + ∑ i, ∫ (a : Cf), gradSqOf i f a) - 4 * ∫ (a : Cf), en f a ≤ …
  have : 0 ≤ ∫ x, f x^2 := by positivity
  nlinarith [le_abs_self C]
def qM (M f : Cf → ℝ) (x) := M x*en f x+(∑ i, ∑ k, gr M x i k*(f x*gr f x i k))/2
lemma enb : ∃ C>0, ∀ f x, |en f x| ≤ C*md f x := by
  refine ⟨20+|E0|,by positivity,fun f x => ?_⟩
  --> f : Cf → ℝ;  x : Cf  ⊢ |en f x| ≤ (20 + |E0|) * md f x
  have z (a) : |ZZ a| ≤ 4 := by fin_cases a <;> norm_num [ZZ]
  have s {n m : ℕ} (c : Fin n → Fin m → ℝ) (a : Fin n → Space) (b : Fin m → Space) (h : ∀ i j, |c i j| ≤ 20) : |∑ i, ∑ j, c i j*co (a i) (b j)| ≤ 20*∑ i, ∑ j, co (a i) (b j) := by
    simp only [mul_sum]; refine (abs_sum_le_sum_abs _ _).trans (sum_le_sum fun i _ => (abs_sum_le_sum_abs _ _).trans (sum_le_sum fun j _ => ?_))
    --> i : Fin n;  x✝¹ : i ∈ univ;  j : Fin m;  x✝ : j ∈ univ
    --> ⊢ |c i j * co (a i) (b j)| ≤ 20 * co (a i) (b j)
    rw [abs_mul,abs_of_nonneg (co0 _ _)]; /-> ⊢ |c i j| * co (a i) (b j) ≤ 20 * co (a i) (b j) -/ exact mul_le_mul_of_nonneg_right (h _ _) (co0 _ _)
  have p : |PS co R x| ≤ 20*Wt x := by
    unfold PS NN Wt
    --> ⊢ |∑ i, ∑ j, 1 / 2 * co (x i) (x j) + ∑ i, ∑ a, -ZZ a * co (x i) (R a) + ∑ a, ∑ b, ZZ a * ZZ b / 2 * co (R a) (R b)| ≤ 20 * (∑ i, ∑ j, co (x i) (x j) + ∑ i, ∑ a, co (x i) (R a) + ∑ a, ∑ b, co (R a) (R b) + 1)
    grw [abs_add_three,s _ _ _ (by norm_num),s _ _ _ (fun _ _ => by grw [abs_neg,z]; norm_num),s _ _ _ (fun _ _ => by grw [abs_div,abs_mul,z,z]; norm_num)]; /-> ⊢ 20 * ∑ i, ∑ j, co (x i) (x j) + 20 * ∑ i, ∑ j, co (x i) (R j) + 20 * ∑ i, ∑ j, co (R i) (R j) ≤ … -/ linarith
  have k : 0 ≤ ∑ i, ∑ k, gr f x i k^2 := by positivity
  unfold en ed md mm
  --> ⊢ |(∑ i, ∑ k, gr f x i k ^ 2) / 2 + (PS co R x - E0) * f x ^ 2| ≤ (20 + |E0|) * (∑ i, ∑ k, gr f x i k ^ 2 + Wt x * f x ^ 2)
  grw [abs_add_le,abs_mul,abs_sub,p,abs_sq,abs_of_nonneg (by positivity)]
  --> ⊢ (∑ i, ∑ k, gr f x i k ^ 2) / 2 + (20 * Wt x + |E0|) * f x ^ 2 ≤ …
  nlinarith [mul_nonneg (abs_nonneg E0) k,mul_le_mul_of_nonneg_left (Wt1 x) (mul_nonneg (abs_nonneg E0) (sq_nonneg (f x)))]
lemma md0 (f x) : 0 ≤ md f x := by have := Wt1 x; unfold md mm; /-> this : 1 ≤ Wt x  ⊢ 0 ≤ ∑ i, ∑ k, gr f x i k ^ 2 + Wt x * f x ^ 2 -/ positivity
lemma station {M : Cf → ℝ} (t : Tempered M) (d : Differentiable ℝ M) (s : ∀ x (σ : Equiv.Perm (Fin 8)), M (x ∘ σ) = M x) (B : ℝ) (b : ∀ x, |M x| ≤ B) (b' : ∀ x i k, |gr M x i k| ≤ B) (ε : ℝ) (e : 0<ε) :
    ∃ K, ∀ f, C1 f → Pauli 4 f → ∫ x, qM M f x ≤ ε*(∫ x, f x^2)+K*∫ x, en f x := by
  obtain ⟨C,c,H⟩ := enb
  --> C : ℝ;  c : C > 0;  H : ∀ (f : Cf → ℝ) (x : Cf), |en f x| ≤ C * md f x
  obtain ⟨D,d0,H'⟩ := coer
  --> D : ℝ;  d0 : D > 0
  --> H' : ∀ (f : Cf → ℝ), Trial f → ∫ (x : Cf), md f x ≤ (D * ∫ (x : Cf), f x ^ 2) + 4 * ∫ (x : Cf), en f x
  obtain ⟨η,n,hn⟩ := exists_pos_mul_lt e ((C+24)*B^2*D)
  --> η : ℝ;  n : 0 < η;  hn : (C + 24) * B ^ 2 * D * η < ε
  refine ⟨1/η+η*((C+24)*B^2)*2+0-1/(2*η),fun f h p => ?_⟩
  --> f : (Fin 8 → Space) → ℝ;  h : C1 f;  p : Pauli 4 f
  --> ⊢ ∫ (x : Cf), qM M f x ≤ … + (1 / η + η * ((C + 24) * B ^ 2) * 2 + 0 - 1 / (2 * η)) * ∫ (x : Cf), en f x
  have tf := h.trial
  --> tf : Trial f
  have df : Differentiable ℝ f := h.d.differentiable (by simp)
  have q := q0 (f := fun x => (1-η*M x)*f x) (by fun_prop) fun i j a b x => by simp [s,p i j a b]
  --> q : 0 ≤ ∫ (x : Cf), en (fun x => (1 - η * M x) * f x) x
  have P (x) : en (fun x => (1-η*M x)*f x) x ≤ en f x-2*η*qM M f x+η^2*((C+24)*B^2*md f x) := by
    have : en (fun x => (1-η*M x)*f x) x = en f x-2*η*qM M f x+η^2*(M x^2*en f x+∑ i, ∑ k, (M x*gr f x i k*(gr M x i k*f x)+(gr M x i k*f x)^2/2)) := by
      simp (disch := fun_prop) only [qM,en,ed,gr,pd_mul,pd_sub,pd_const,Fin.sum_univ_eight,Fin.sum_univ_three]; ring
    rw [this]; gcongr _+_*?_
    --> ⊢ M x ^ 2 * en f x + ∑ i, ∑ k, (M x * gr f x i k * (gr M x i k * f x) + (gr M x i k * f x) ^ 2 / 2) ≤ (C + 24) * B ^ 2 * md f x
    have m : M x^2 ≤ B^2 := by grw [← sq_abs,b]
    have u (i k) : M x*gr f x i k*(gr M x i k*f x)+(gr M x i k*f x)^2/2 ≤ 24*B^2*gr f x i k^2+B^2*(Wt x*f x^2) := by
      have : gr M x i k^2 ≤ B^2 := by grw [← sq_abs,b']
      grw [← Wt1]
      --> ⊢ … ≤ 24 * B ^ 2 * gr f x i k ^ 2 + B ^ 2 * (1 * f x ^ 2)
      refine le_trans ?_ (show 24*M x^2*gr f x i k^2+gr M x i k^2*(1*f x^2) ≤ _ by gcongr 3)
      --> ⊢ … ≤ 24 * M x ^ 2 * gr f x i k ^ 2 + gr M x i k ^ 2 * (1 * f x ^ 2)
      nlinarith [sq_nonneg (M x*gr f x i k-gr M x i k*f x),sq_nonneg (M x*gr f x i k)]
    grw [sum_le_sum fun i _ => sum_le_sum fun k _ => u i k,le_abs_self (en f x),m,H]
    --> ⊢ B ^ 2 * (C * md f x) + ∑ i, ∑ i_1, (24 * B ^ 2 * gr f x i i_1 ^ 2 + B ^ 2 * (Wt x * f x ^ 2)) ≤ (C + 24) * B ^ 2 * md f x
    simp [sum_add_distrib,← mul_sum,md,mm]; /-> ⊢ B ^ 2 * (C * (∑ i, ∑ k, gr f x i k ^ 2 + Wt x * f x ^ 2)) + (24 * B ^ 2 * ∑ i, ∑ i_1, gr f x i i_1 ^ 2 + 8 * (3 * (B ^ 2 * (Wt x * f x ^ 2)))) ≤ (C + 24) * B ^ 2 * (∑ i, ∑ k, gr f x i k ^ 2 + Wt x * f x ^ 2) -/ linarith
  have i : Integrable fun x => qM M f x := by unfold qM gr; /-> ⊢ Integrable (fun x => M x * en f x + (∑ i, ∑ k, pd (unitOf i k) M x * (f x * pd (unitOf i k) f x)) / 2) volume -/ fun_prop
  have := q.trans (integral_mono (den (by fun_prop)).integrable (by fun_prop) P)
  --> this : 0 ≤ ∫ (x : Cf), en f x - 2 * η * qM M f x + η ^ 2 * ((C + 24) * B ^ 2 * md f x)
  simp (disch := fun_prop) only [integral_add,integral_sub,integral_const_mul] at this
  --> this : 0 ≤ ((∫ (a : Cf), en f a) - 2 * η * ∫ (a : Cf), qM M f a) + η ^ 2 * ((C + 24) * B ^ 2 * ∫ (a : Cf), md f a)
  grw [H' f tf] at this
  --> this : 0 ≤ … + η ^ 2 * ((C + 24) * B ^ 2 * ((D * ∫ (x : Cf), f x ^ 2) + 4 * ∫ (x : Cf), en f x))
  have : 0 ≤ η^2*((C+24)*B^2*D)*∫ x, f x^2 := by positivity
  grw [← hn]; field_simp; /-> ⊢ (∫ (x : Cf), qM M f x) * η * 2 ≤ ((C + 24) * B ^ 2 * D * η ^ 2 * ∫ (x : Fin 8 → Space), f x ^ 2) * 2 + (2 * (1 + (C + 24) * B ^ 2 * η ^ 2 * 2 + η * 0) - 1) * ∫ (x : Cf), en f x -/ linarith
def Key (v : Space → Space) (c : ℝ) := ∀ ε>0, ∃ K, ∀ f, C1 f → Pauli 4 f → ∫ x, ((∑ i, Dv v (x i))*en f x-St v x (f x) (gr f x)) ≤ (c+ε)*(∫ x, f x^2)+K*∫ x, en f x
lemma move (l : LipschitzWith L v) (dv : ContDiff ℝ 1 v) (tD : Tempered (Dv v)) {c d κ : ℝ} (k : Key v c) (hk : c<κ) (r : ∀ h : ℝ, (fun a => R a+h•v (R a)) = RR (1.66+h*d)) :
    ∀ᶠ h in 𝓝 0, (0< h → curve (1.66+h*d) ≤ E0+h*κ) ∧ (h<0 → E0+h*κ ≤ curve (1.66+h*d)) := by
  obtain ⟨C,C0,X⟩ := expand l κ
  --> C : ℝ;  C0 : C > 0
  --> X : ∀ᶠ (h : ℝ) in 𝓝 0, ∀ (x : Cf) (u : ℝ) (p g : Fin 8 → Fin 3 → ℝ), (∀ (i : Fin 8) (k : Fin 3), g i k = p i k + h * ∑ j, A v k j (x i) * p i j) → |Jc v h x * ed (fun a => R a + h • v (R a)) (E0 + h * κ) (fun i => x i + h • v (x i)) u p - ed R E0 x u g - h * ((∑ i, Dv v (x i)) * ed R E0 x u g - St v x u g - κ * u ^ 2)| ≤ C * (h ^ 2 * mm x u g)
  obtain ⟨D,D0,Y⟩ := coer
  --> D : ℝ;  D0 : D > 0
  --> Y : ∀ (f : Cf → ℝ), Trial f → ∫ (x : Cf), md f x ≤ (D * ∫ (x : Cf), f x ^ 2) + 4 * ∫ (x : Cf), en f x
  obtain ⟨ε,e,he⟩ : ∃ ε>0, κ=c+3*ε := ⟨(κ-c)/3,by linarith,by ring⟩
  obtain ⟨K,k⟩ := k ε e
  --> K : ℝ
  --> k : ∀ (f : (Fin 8 → Space) → ℝ), C1 f → Pauli 4 f → ∫ (x : Cf), (∑ i, Dv v (x i)) * en f x - St v x (f x) (gr f x) ≤ ((c + ε) * ∫ (x : Fin 8 → Space), f x ^ 2) + K * ∫ (x : Cf), en f x
  have s1 : ∀ᶠ h : ℝ in 𝓝 0, |h| * (C*D) < ε := ContinuousAt.eventually_lt (by fun_prop) (by fun_prop) (by simpa)
  have s2 : ∀ᶠ h : ℝ in 𝓝 0, |h| * K+4*C*h^2 < 1 := ContinuousAt.eventually_lt (by fun_prop) (by fun_prop) (by simp)
  filter_upwards [X,warp l dv,s1,s2] with h X ⟨Φ,eq,c1,c2,I,G⟩ s1 s2
  --> h : ℝ
  --> X : ∀ (x : Cf) (u : ℝ) (p g : Fin 8 → Fin 3 → ℝ), (∀ (i : Fin 8) (k : Fin 3), g i k = p i k + h * ∑ j, A v k j (x i) * p i j) → |Jc v h x * ed (fun a => R a + h • v (R a)) (E0 + h * κ) (fun i => x i + h • v (x i)) u p - ed R E0 x u g - h * ((∑ i, Dv v (x i)) * ed R E0 x u g - St v x u g - κ * u ^ 2)| ≤ C * (h ^ 2 * mm x u g)
  --> Φ : Cf ≃ₜ Cf;  eq : ∀ (x : Cf), Φ x = fun i => x i + h • v (x i);  c1 : ContDiff ℝ 1 ⇑Φ
  --> c2 : ContDiff ℝ 1 ⇑Φ.symm
  --> I : ∀ (G : Cf → ℝ), Integrable G volume → Integrable (fun x => Jc v h x * G (Φ x)) volume ∧ ∫ (x : Cf), G x = ∫ (x : Cf), Jc v h x * G (Φ x)
  --> G : ∀ (ψ : Cf → ℝ), ContDiff ℝ 1 ψ → ∀ (x : Cf) (i : Fin 8) (k : Fin 3), gr (ψ ∘ ⇑Φ) x i k = gr ψ (Φ x) i k + h * ∑ j, A v k j (x i) * gr ψ (Φ x) i j
  --> s1 : |h| * (C * D) < ε;  s2 : |h| * K + 4 * C * h ^ 2 < 1
  have sw (x : Cf) (σ : Equiv.Perm (Fin 8)) : Φ (x ∘ σ) = Φ x ∘ σ := by simp only [eq]; /-> ⊢ (fun i => (x ∘ ⇑σ) i + h • v ((x ∘ ⇑σ) i)) = (fun i => x i + h • v (x i)) ∘ ⇑σ -/ rfl
  have M (ψ f) (a : C1 ψ) (b : C1 f) (p : Pauli 4 f) (z : f = ψ ∘ Φ) : ∃ s ≤ -2*ε*(∫ x, f x^2)+K*∫ x, en f x,
      |(Mo (1.66+h*d)).energy ψ-(E0+h*κ)*(∫ x, ψ x^2)-(∫ x, en f x)-h*s| ≤ C*(h^2*(D*(∫ x, f x^2)+4*∫ x, en f x)) := by
    have ta := a.trial; have tb := b.trial
    --> ta : Trial ψ;  tb : Trial f
    have i : Integrable fun x => (∑ i, Dv v (x i))*en f x-St v x (f x) (gr f x) := Integrable.sub (by fun_prop) (dSt l tb).integrable
    have i2 : Integrable fun x => κ*f x^2 := by fun_prop
    refine ⟨∫ x, ((∑ i, Dv v (x i))*en f x-St v x (f x) (gr f x)-κ*f x^2),?_,?_⟩
    --> ⊢ ∫ (x : Cf), (∑ i, Dv v (x i)) * en f x - St v x (f x) (gr f x) - κ * f x ^ 2 ≤ …
    · rw [integral_sub i i2,integral_const_mul,he]; /-> ⊢ (∫ (a : Cf), (∑ i, Dv v (a i)) * en f a - St v a (f a) (gr f a)) - (c + 3 * ε) * ∫ (a : Cf), f a ^ 2 ≤ … -/ linarith [k f b p]
    --> ⊢ |… - h * ∫ (x : Cf), (∑ i, Dv v (x i)) * en f x - St v x (f x) (gr f x) - κ * f x ^ 2| ≤ …
    obtain ⟨j,j2⟩ := I (fun x => ed (RR (1.66+h*d)) (E0+h*κ) x (ψ x) (gr ψ x)) (Integrable.add (by unfold gr; fun_prop) (((wPS _).sub (.const _)).mul_rapid (ta.rapid.pow 2)).integrable)
    --> j : Integrable (fun x => Jc v h x * ed (RR (1.66 + h * d)) (E0 + h * κ) (Φ x) (ψ (Φ x)) (gr ψ (Φ x))) volume
    --> j2 : ∫ (x : Cf), ed (RR (1.66 + h * d)) (E0 + h * κ) x (ψ x) (gr ψ x) = ∫ (x : Cf), Jc v h x * ed (RR (1.66 + h * d)) (E0 + h * κ) (Φ x) (ψ (Φ x)) (gr ψ (Φ x))
    grw [← Y f tb]
    --> ⊢ … ≤ C * (h ^ 2 * ∫ (x : Cf), md f x)
    rw [← ied _ _ ta,j2,← integral_sub j (den tb).integrable]; simp only [← integral_const_mul]
    --> ⊢ |∫ (a : Cf), Jc v h a * ed (RR (1.66 + h * d)) (E0 + h * κ) (Φ a) (ψ (Φ a)) (gr ψ (Φ a)) - en f a ∂volume - ∫ (a : Cf), h * ((∑ i, Dv v (a i)) * en f a - St v a (f a) (gr f a) - κ * f a ^ 2)| ≤ ∫ (a : Cf), C * (h ^ 2 * md f a)
    rw [← integral_sub (by exact j.sub (den tb).integrable) (by exact (i.sub i2).const_mul h)]
    --> ⊢ |∫ (a : Cf), … - … ∂volume| ≤ ∫ (a : Cf), C * (h ^ 2 * md f a)
    refine norm_integral_le_of_norm_le (G := ℝ) (((dmd tb).integrable.const_mul _).const_mul _) (.of_forall fun x => ?_)
    --> x : Cf
    --> ⊢ ‖Jc v h x * ed (RR (1.66 + h * d)) (E0 + h * κ) (Φ x) (ψ (Φ x)) (gr ψ (Φ x)) - en f x - h * ((∑ i, Dv v (x i)) * en f x - St v x (f x) (gr f x) - κ * f x ^ 2)‖ ≤ C * (h ^ 2 * md f x)
    have := X x (ψ (Φ x)) _ _ (G ψ a.d x)
    --> this : |Jc v h x * ed (fun a => R a + h • v (R a)) (E0 + h * κ) (fun i => x i + h • v (x i)) (ψ (Φ x)) (gr ψ (Φ x)) - ed R E0 x (ψ (Φ x)) (gr (ψ ∘ ⇑Φ) x) - h * ((∑ i, Dv v (x i)) * ed R E0 x (ψ (Φ x)) (gr (ψ ∘ ⇑Φ) x) - St v x (ψ (Φ x)) (gr (ψ ∘ ⇑Φ) x) - κ * ψ (Φ x) ^ 2)| ≤ C * (h ^ 2 * mm x (ψ (Φ x)) (gr (ψ ∘ ⇑Φ) x))
    rw [r,← eq] at this; subst z; exact this
  constructor <;> intro h0
  --> h0 : 0 < h  ⊢ curve (1.66 + h * d) ≤ E0 + h * κ
  · rw [abs_of_pos h0] at s1 s2
    --> s1 : h * (C * D) < ε;  s2 : h * K + 4 * C * h ^ 2 < 1
    have : ¬ E0+h*ε/4 ≤ (Mo 1.66).groundEnergy := by show ¬ _ ≤ E0; /-> ⊢ ¬E0 + h * ε / 4 ≤ E0 -/ nlinarith
    rw [(reg _).le_groundEnergy_iff_states] at this; push Not at this
    --> this : ∃ ψ, (Mo 1.66).IsState ψ ∧ (Mo 1.66).energy ψ < E0 + h * ε / 4
    obtain ⟨f,⟨f1,f2,p,n⟩,lt⟩ := this
    --> f : (Fin 8 → Space) → ℝ;  lt : (Mo 1.66).energy f < E0 + h * ε / 4;  f1 : ContDiff ℝ (↑⊤) f
    --> f2 : HasCompactSupport f;  p : (Mo 1.66).Allowed f;  n : ∫ (x : Fin 8 → Space), f x ^ 2 = 1
    have b := C1.test ⟨f1,f2⟩
    --> b : C1 f
    have a : C1 (f ∘ Φ.symm) := ⟨b.d.comp c2,f2.comp_homeomorph _⟩
    have P : Pauli 4 (f ∘ Φ.symm) := fun i j u w x => by
      --> i j : Fin 8;  u : i ≠ j;  w : ↑i < 4 ↔ ↑j < 4;  x : Fin 8 → Space
      --> ⊢ (f ∘ ⇑Φ.symm) (x ∘ ⇑(Equiv.swap i j)) = -(f ∘ ⇑Φ.symm) x
      obtain ⟨x,rfl⟩ := Φ.surjective x
      --> x : Cf  ⊢ (f ∘ ⇑Φ.symm) (Φ x ∘ ⇑(Equiv.swap i j)) = -(f ∘ ⇑Φ.symm) (Φ x)
      simp [← sw,p i j u w]
    obtain ⟨s,u,w⟩ := M _ f a b p (by ext; /-> x✝ : Fin 8 → Space  ⊢ f x✝ = ((f ∘ ⇑Φ.symm) ∘ ⇑Φ) x✝ -/ simp)
    --> s : ℝ;  u : s ≤ (-2 * ε * ∫ (x : Fin 8 → Space), f x ^ 2) + K * ∫ (x : Cf), en f x
    --> w : |(((Mo (1.66 + h * d)).energy (f ∘ ⇑Φ.symm) - (E0 + h * κ) * ∫ (x : Cf), (f ∘ ⇑Φ.symm) x ^ 2) - ∫ (x : Cf), en f x) - h * s| ≤ C * (h ^ 2 * ((D * ∫ (x : Fin 8 → Space), f x ^ 2) + 4 * ∫ (x : Cf), en f x))
    have q : ∫ x, en f x = _ := ied 1.66 E0 b.trial
    --> q : ∫ (x : Cf), en f x = (Mo 1.66).energy f - E0 * ∫ (x : Cf), f x ^ 2
    refine ((reg _).groundEnergy_lt ((smoothable_pauli 4).admits a.trial P) ?_).le
    --> ⊢ (Mo (1.66 + h * d)).energy (f ∘ ⇑Φ.symm) < (E0 + h * κ) * ∫ (x : Config 8), (f ∘ ⇑Φ.symm) x ^ 2
    rw [n] at u w q
    --> u : s ≤ -2 * ε * 1 + K * ∫ (x : Cf), en f x;  w : … ≤ C * (h ^ 2 * (D * 1 + 4 * ∫ (x : Cf), en f x))
    --> q : ∫ (x : Cf), en f x = (Mo 1.66).energy f - E0 * 1
    linarith [(abs_le.1 w).2,mul_le_mul_of_nonneg_left u h0.le,mul_lt_mul_of_pos_left s1 h0,mul_le_mul_of_nonneg_left s2.le (q0 b.trial p),mul_pos h0 e]
  --> h0 : h < 0  ⊢ E0 + h * κ ≤ curve (1.66 + h * d)
  · rw [abs_of_neg h0] at s1 s2
    --> s1 : -h * (C * D) < ε;  s2 : -h * K + 4 * C * h ^ 2 < 1
    refine (reg _).le_groundEnergy_iff.2 fun ψ t p => ?_
    --> ψ : (Fin 8 → Space) → ℝ;  t : Test ψ;  p : (Mo (1.66 + h * d)).Allowed ψ
    --> ⊢ (E0 + h * κ) * ∫ (x : Fin 8 → Space), ψ x ^ 2 ≤ (Mo (1.66 + h * d)).energy ψ
    have a := C1.test t
    --> a : C1 ψ
    have b : C1 (ψ ∘ Φ) := ⟨a.d.comp c1,a.c.comp_homeomorph _⟩
    have P : Pauli 4 (ψ ∘ Φ) := fun i j u w x => by simp [sw,p i j u w]
    obtain ⟨s,u,w⟩ := M _ _ a b P rfl
    --> s : ℝ;  u : s ≤ (-2 * ε * ∫ (x : Fin 8 → Space), (ψ ∘ ⇑Φ) x ^ 2) + K * ∫ (x : Cf), en (ψ ∘ ⇑Φ) x
    --> w : |(((Mo (1.66 + h * d)).energy ψ - (E0 + h * κ) * ∫ (x : Cf), ψ x ^ 2) - ∫ (x : Cf), en (ψ ∘ ⇑Φ) x) - h * s| ≤ C * (h ^ 2 * ((D * ∫ (x : Fin 8 → Space), (ψ ∘ ⇑Φ) x ^ 2) + 4 * ∫ (x : Cf), en (ψ ∘ ⇑Φ) x))
    have n : 0 ≤ -h*∫ x, (ψ ∘ Φ) x^2 := mul_nonneg (by linarith) (by positivity)
    linarith [(abs_le.1 w).1,mul_le_mul_of_nonpos_left u h0.le,mul_le_mul_of_nonneg_left s1.le n,mul_le_mul_of_nonneg_left s2.le (q0 b.trial P),mul_nonneg n e.le]
def Good (d κ : ℝ) := ∀ᶠ h in 𝓝 0, (0< h → curve (1.66+h*d) ≤ E0+h*κ) ∧ (h<0 → E0+h*κ ≤ curve (1.66+h*d))
lemma final {d e a b : ℝ} (d0 : 0< d) (e0 : e<0) (p : Good d (b*d)) (q : Good e (a*e)) : a ≤ quantity ∧ quantity ≤ b := by
  have t (d : ℝ) : Tendsto (fun h : ℝ => h/d) (𝓝[>] 0) (𝓝 0) := ((continuous_id.div_const d).tendsto' 0 0 (by simp)).mono_left nhdsWithin_le_nhds
  have U : ∀ᶠ h in 𝓝[>] 0, (curve (1.66+h)-curve 1.66)/h ≤ b := by
    filter_upwards [(t d).eventually p,self_mem_nhdsWithin] with h p (z : 0< h)
    --> h : ℝ
    --> p : (0 < h / d → curve (1.66 + h / d * d) ≤ E0 + h / d * (b * d)) ∧ (h / d < 0 → E0 + h / d * (b * d) ≤ curve (1.66 + h / d * d))
    --> z : 0 < h
    have := p.1 (by positivity)
    --> this : curve (1.66 + h / d * d) ≤ E0 + h / d * (b * d)
    rw [mul_left_comm,div_mul_cancel₀ _ d0.ne',E0] at this; rw [div_le_iff₀ z]; /-> this : curve (1.66 + h) ≤ curve 1.66 + b * h  ⊢ curve (1.66 + h) - curve 1.66 ≤ b * h -/ linarith
  have V : ∀ᶠ h in 𝓝[>] 0, a ≤ (curve (1.66+h)-curve 1.66)/h := by
    filter_upwards [(t e).eventually q,self_mem_nhdsWithin] with h p (z : 0< h)
    --> h : ℝ
    --> p : (0 < h / e → curve (1.66 + h / e * e) ≤ E0 + h / e * (a * e)) ∧ (h / e < 0 → E0 + h / e * (a * e) ≤ curve (1.66 + h / e * e))
    --> z : 0 < h
    have := p.2 (div_neg_of_pos_of_neg z e0)
    --> this : E0 + h / e * (a * e) ≤ curve (1.66 + h / e * e)
    rw [mul_left_comm,div_mul_cancel₀ _ e0.ne,E0] at this; rw [le_div_iff₀ z]; /-> this : curve 1.66 + a * h ≤ curve (1.66 + h)  ⊢ a * h ≤ curve (1.66 + h) - curve 1.66 -/ linarith
  exact ⟨le_liminf_of_le (isCoboundedUnder_ge_of_eventually_le _ U) V,liminf_le_of_frequently_le U.frequently ⟨a,V⟩⟩
def Null (B : Space → ℝ → (Fin 3 → ℝ) → ℝ) := ∀ f : Cf → ℝ, C1 f → ∀ i, Integrable (fun x => B (x i) (f x) (gr f x i)) ∧ 0 ≤ ∫ x, B (x i) (f x) (gr f x i)
lemma Null.add {a b} (p : Null a) (q : Null b) : Null fun y u g => a y u g+b y u g := fun f h i =>
  ⟨(p f h i).1.add (q f h i).1,by rw [integral_add (p f h i).1 (q f h i).1]; /-> ⊢ 0 ≤ ∫ (a_1 : Cf), a (a_1 i) (f a_1) (gr f a_1 i) ∂volume + ∫ (a : Cf), b (a i) (f a) (gr f a i) ∂volume -/ exact add_nonneg (p f h i).2 (q f h i).2⟩
lemma Null.cm {a} (p : Null a) (c : ℝ) (z : 0≤ c) : Null fun y u g => c*a y u g := fun f h i =>
  ⟨(p f h i).1.const_mul c,by rw [integral_const_mul]; /-> ⊢ 0 ≤ c * ∫ (a_1 : Cf), a (a_1 i) (f a_1) (gr f a_1 i) -/ exact mul_nonneg z (p f h i).2⟩
lemma Null.div {G : Space → ℝ} (g : C1 G) (k) : Null fun y u p => -(pd (unit k) G y*u^2+G y*(2*u*p k)) := fun f h i => by
  --> ⊢ Integrable (fun x => (fun y u p => -(pd (unit k) G y * u ^ 2 + G y * (2 * u * p k))) (x i) (f x) (gr f x i)) volume ∧ 0 ≤ ∫ (x : Cf), (fun y u p => -(pd (unit k) G y * u ^ 2 + G y * (2 * u * p k))) (x i) (f x) (gr f x i)
  have t := h.trial; have s := g.trial.tempered
  --> t : Trial f;  s : Tempered G
  have df : Differentiable ℝ f := h.d.differentiable (by simp)
  have dg : Differentiable ℝ G := g.d.differentiable (by simp)
  have T : Trial fun x : Cf => G (x i)*(f x*f x) := by fun_prop
  have e (x : Cf) : pd (unit k) G (x i)*f x^2+G (x i)*(2*f x*gr f x i k) = pd (unitOf i k) (fun x => G (x i)*(f x*f x)) x := by
    simp (disch := fun_prop) only [pd_mul,pd_particle i i k (dg _),if_true,gr]; /-> ⊢ pd (unit k) G (x i) * f x ^ 2 + G (x i) * (2 * f x * pd (unitOf i k) f x) = pd (unit k) G (x i) * (f x * f x) + G (x i) * (pd (unitOf i k) f x * f x + f x * pd (unitOf i k) f x) -/ ring
  simp only [e,integral_neg,integral_pd T]; /-> ⊢ Integrable (fun x => -pd (unitOf i k) (fun x => G (x i) * (f x * f x)) x) volume ∧ 0 ≤ -0 -/ exact ⟨by fun_prop,by simp⟩
lemma Null.of {w V : Space → ℝ} (a : Weight w) (b : Weight V) (H : ∀ u, Test u → ∫ x, V x*u x^2 ≤ ∫ x, w x*gradSq u x) : Null fun y u p => w y*(∑ k, p k^2)-V y*u^2 := fun f h i => by
  --> ⊢ Integrable (fun x => (fun y u p => w y * ∑ k, p k ^ 2 - V y * u ^ 2) (x i) (f x) (gr f x i)) volume ∧ 0 ≤ ∫ (x : Cf), (fun y u p => w y * ∑ k, p k ^ 2 - V y * u ^ 2) (x i) (f x) (gr f x i)
  have t := h.trial
  --> t : Trial f
  obtain ⟨F,A⟩ := t.exists_approximates
  --> F : ℕ → Cf → ℝ;  A : Approximates F f
  refine ⟨by unfold gr; fun_prop,?_⟩
  --> ⊢ 0 ≤ ∫ (x : Cf), (fun y u p => w y * ∑ k, p k ^ 2 - V y * u ^ 2) (x i) (f x) (gr f x i)
  unfold gr; rw [integral_sub (by fun_prop) (by fun_prop),sub_nonneg]
  --> ⊢ ∫ (a : Cf), V (a i) * f a ^ 2 ≤ ∫ (a : Cf), w (a i) * ∑ k, (fun k => pd (unitOf i k) f a) k ^ 2
  exact le_of_tendsto_of_tendsto' (A.value.sq.integral_mul (by fun_prop)) ((A.gradSqOf i).integral_mul (by fun_prop)) fun n =>
    ((Slice.one i).lifts_mean (A.test n).trial.rapid b).le (lifts_gradSq (A.test n) i a) fun x => H _ ((Slice.one i).test (A.test n) x)
lemma Null.hyd (c : Space) : Null fun y u p => 1*(∑ k, p k^2)-(36*co y c-324)*u^2 := .of (by fun_prop) (by unfold co; fun_prop) fun u t => by
  --> ⊢ ∫ (x : Space), (36 * co x c - 324) * u x ^ 2 ≤ ∫ (x : Space), 1 * gradSq u x
  simp (disch := fun_prop) only [co,sub_mul,mul_assoc,integral_sub,integral_const_mul]; /-> ⊢ (36 * ∫ (a : Space), 1 / ‖a - c‖ * u a ^ 2) - 324 * ∫ (a : Space), u a ^ 2 ≤ 1 * ∫ (a : Space), gradSq u a -/ linarith [coulomb_le t c 18]
def zn (r : ℝ) : ℝ := if r ≤ 1/64 then 1 else 0
lemma Null.cusp (c : Space) : Null fun y u p => zn ‖y-c‖/256*(∑ k, p k^2)-zn ‖y-c‖*(co y c-160)*u^2 := by
  have s : Slow fun y : Space => zn ‖y-c‖ := ⟨Measurable.ite (measurableSet_le (by fun_prop) (by fun_prop)) (by fun_prop) (by fun_prop),1,0,fun x => by unfold zn; /-> x : Space  ⊢ |if ‖x - c‖ ≤ 1 / 64 then 1 else 0| ≤ 1 * (1 + ‖x‖) ^ 0 -/ split_ifs <;> simp⟩
  have a := s.weight.div_const 256
  --> a : Weight fun x => zn ‖x - c‖ / 256
  have b : Weight fun y => zn ‖y-c‖*(co y c-160) := by unfold co; /-> ⊢ Weight fun y => zn ‖y - c‖ * (1 / ‖y - c‖ - 160) -/ fun_prop
  refine .of a b fun u t => barta_radial (g := fun r => max (1/2-32*r) 0) (g' := fun r => -32*zn r) t c (Set.countable_singleton (1/64)) (by fun_prop) (fun r _ n => ?_) (by fun_prop) (s.weight.const_mul _) a b fun x r z e => ?_
  --> u : Space → ℝ;  t : Test u;  r : ℝ;  x✝ : r > 0;  n : r ∉ {1 / 64}
  --> ⊢ HasDerivAt (fun r => max (1 / 2 - 32 * r) 0) (-32 * zn r) r
  · rcases lt_or_gt_of_ne n with n|n
    --> n : r < 1 / 64
    · refine ((((hasDerivAt_id' r).const_mul 32).const_sub (1/2)).congr_deriv (by rw [zn,if_pos n.le]; simp)).congr_of_eventuallyEq ?_
      --> ⊢ (fun r => max (1 / 2 - 32 * r) 0) =ᶠ[𝓝 r] fun x => 1 / 2 - 32 * x
      filter_upwards [gt_mem_nhds n] with x h; /-> x : ℝ;  h : x < 1 / 64  ⊢ max (1 / 2 - 32 * x) 0 = 1 / 2 - 32 * x -/ exact max_eq_left (by linarith)
    --> n : 1 / 64 < r
    · refine ((hasDerivAt_const r (0:ℝ)).congr_deriv (by rw [zn,if_neg n.not_ge]; simp)).congr_of_eventuallyEq ?_
      --> ⊢ (fun r => max (1 / 2 - 32 * r) 0) =ᶠ[𝓝 r] fun x => 0
      filter_upwards [lt_mem_nhds n] with x h; /-> x : ℝ;  h : 1 / 64 < x  ⊢ max (1 / 2 - 32 * x) 0 = 0 -/ exact max_eq_right (by linarith)
  --> u : Space → ℝ;  t : Test u;  x : Space;  r : ℝ;  z : r > 0;  e : ‖x - c‖ = r
  --> ⊢ 0 ≤ zn ‖x - c‖ / 256 ∧ (zn ‖x - c‖ / 256 = 0 → max (1 / 2 - 32 * r) 0 = 0) ∧ zn ‖x - c‖ * (co x c - 160) ≤ -32 * zn r + 2 * max (1 / 2 - 32 * r) 0 / r - max (1 / 2 - 32 * r) 0 ^ 2 / (zn ‖x - c‖ / 256)
  simp only [co,e,zn]; split_ifs with h
  --> h : r ≤ 1 / 64
  --> ⊢ 0 ≤ 1 / 256 ∧ (1 / 256 = 0 → max (1 / 2 - 32 * r) 0 = 0) ∧ 1 * (1 / r - 160) ≤ -32 * 1 + 2 * max (1 / 2 - 32 * r) 0 / r - max (1 / 2 - 32 * r) 0 ^ 2 / (1 / 256)
  · rw [max_eq_left (by linarith)]; refine ⟨by norm_num,by norm_num,?_⟩
    --> ⊢ 1 * (1 / r - 160) ≤ -32 * 1 + 2 * (1 / 2 - 32 * r) / r - (1 / 2 - 32 * r) ^ 2 / (1 / 256)
    field_simp; /-> ⊢ (1 - r * 160) * 2 ^ 2 ≤ 2 ^ 2 * (-(r * 32) + (1 - r * 32 * 2)) - r * (1 - r * 32 * 2) ^ 2 * 256 -/ nlinarith [mul_le_mul_of_nonneg_left h (sq_nonneg r)]
  --> h : ¬r ≤ 1 / 64
  --> ⊢ 0 ≤ 0 / 256 ∧ (0 / 256 = 0 → max (1 / 2 - 32 * r) 0 = 0) ∧ 0 * (1 / r - 160) ≤ -32 * 0 + 2 * max (1 / 2 - 32 * r) 0 / r - max (1 / 2 - 32 * r) 0 ^ 2 / (0 / 256)
  · rw [max_eq_right (by linarith)]; /-> ⊢ 0 ≤ 0 / 256 ∧ (0 / 256 = 0 → 0 = 0) ∧ 0 * (1 / r - 160) ≤ -32 * 0 + 2 * 0 / r - 0 ^ 2 / (0 / 256) -/ simp
lemma key (l : LipschitzWith L v) {w : Space → ℝ} (cD : C1 (Dv v)) (cw : C1 w) (w0 β e : ℝ) (wp : ∀ y, 0 ≤ w y+w0) (φ : Fin 3 → Space → ℝ) {B} (nB : Null B)
    (one : ∀ᵐ y, ∀ u p, B y u p ≤ ∑ k, ∑ j, A v k j y*(p k*p j)+(w y+w0)*(∑ k, p k^2)/2+(∑ k, pd (unit k) (fun y => Dv v y+w y) y*(u*p k))/2+
      (∑ a, -ZZ a*sec v y (R a)+(w y+w0)*(∑ a, -ZZ a*co y (R a))+β*φ 0 y-(∑ k, φ k y*φ k y)/2+e)*u^2)
    (two : ∀ a b, a ≠ b → ∑ k, φ k a*φ k b ≤ (w a+w b+2*w0)*co a b+sec v a b+0.0001) : Key v (8*e+0.0032+β^2/2-NN (sec v) R) := by
  have cm : C1 fun y => Dv v y+w y := ⟨cD.d.add cw.d,cD.c.add cw.c⟩
  generalize hm : (fun y => Dv v y+w y) = m at cm one
  --> m : Space → ℝ;  hm : (fun y => Dv v y + w y) = m;  cm : C1 m
  --> one : ∀ᵐ (y : Space), ∀ (u : ℝ) (p : Fin 3 → ℝ), B y u p ≤ … + (∑ k, pd (unit k) m y * (u * p k)) / 2 + …
  have tm := cm.trial.tempered; have tw := cw.trial.tempered; have tD := cD.trial.tempered
  --> tm : Tempered m;  tw : Tempered w;  tD : Tempered (Dv v)
  have dm : Differentiable ℝ m := cm.d.differentiable (by simp)
  have g (x i k) : gr (fun x => ∑ i, (m (x i)+w0)) x i k = pd (unit k) m (x i) := by
    simp (disch := fun_prop) only [gr,pd_sum,pd_add,pd_const,pd_particle _ _ _ (dm _)]; /-> ⊢ ∑ x_1, ((if x_1 = i then pd (unit k) m (x x_1) else 0) + 0) = pd (unit k) m (x i) -/ simp
  obtain ⟨a,ha⟩ := cm.c.exists_bound_of_continuous dm.continuous
  --> a : ℝ;  ha : ∀ (x : Space), ‖m x‖ ≤ a
  obtain ⟨b,hb⟩ := (cm.c.fderiv ℝ).exists_bound_of_continuous (cm.d.continuous_fderiv (by simp))
  --> b : ℝ;  hb : ∀ (x : Space), ‖fderiv ℝ m x‖ ≤ b
  intro ε e0
  --> ε : ℝ;  e0 : ε > 0
  --> ⊢ ∃ K, ∀ (f : (Fin 8 → Space) → ℝ), C1 f → Pauli 4 f → ∫ (x : Cf), (∑ i, Dv v (x i)) * en f x - St v x (f x) (gr f x) ≤ ((8 * e + 32e-4 + β ^ 2 / 2 - NN (sec v) R + ε) * ∫ (x : Fin 8 → Space), f x ^ 2) + K * ∫ (x : Cf), en f x
  obtain ⟨K,H⟩ := station (M := fun x => ∑ i, (m (x i)+w0)) (by fun_prop) (by fun_prop) (fun x σ => Equiv.sum_comp σ fun i => m (x i)+w0) (max (∑ _i : Fin 8, (a+‖w0‖)) b)
    (fun x => le_max_of_le_left (norm_sum_le_of_le (E := ℝ) _ fun i _ => norm_add_le_of_le (ha _) le_rfl))
    (fun x i k => le_max_of_le_right (by simpa [g,pd,unit,-sum_add_distrib] using (fderiv ℝ m (x i)).le_of_opNorm_le (hb _) (unit k))) ε e0
  --> K : ℝ
  --> H : ∀ (f : (Fin 8 → Space) → ℝ), C1 f → Pauli 4 f → ∫ (x : Cf), qM (fun x => ∑ i, (m (x i) + w0)) f x ≤ (ε * ∫ (x : Fin 8 → Space), f x ^ 2) + K * ∫ (x : Cf), en f x
  refine ⟨K,fun f c p => ?_⟩
  --> f : (Fin 8 → Space) → ℝ;  c : C1 f;  p : Pauli 4 f
  have t := c.trial
  --> t : Trial f
  have i1 : Integrable fun x => (∑ i, Dv v (x i))*en f x-St v x (f x) (gr f x) := Integrable.sub (by fun_prop) (dSt l t).integrable
  have i2 : Integrable fun x => qM (fun x => ∑ i, (m (x i)+w0)) f x := by unfold qM gr; /-> ⊢ Integrable (fun x => (fun x => ∑ i, (m (x i) + w0)) x * en f x + (∑ i, ∑ k, pd (unitOf i k) (fun x => ∑ i, (m (x i) + w0)) x * (f x * pd (unitOf i k) f x)) / 2) volume -/ fun_prop
  have i3 (i) : Integrable fun x : Cf => (w (x i)+w0)*rest i f x := by fun_prop
  have i4 (i) : Integrable fun x : Cf => B (x i) (f x) (gr f x i)+(w (x i)+w0)*rest i f x := (nB f c i).1.add (i3 i)
  have i5 := integrable_finsetSum univ fun i _ => i4 i
  --> i5 : Integrable (fun a => ∑ i, (B (a i) (f a) (gr f a i) + (w (a i) + w0) * rest i f a)) volume
  have z : 0 ≤ ∫ x, ∑ i, (B (x i) (f x) (gr f x i)+(w (x i)+w0)*rest i f x) := by
    rw [integral_finsetSum _ fun i _ => i4 i]; refine sum_nonneg fun i _ => ?_
    --> i : Fin 8;  x✝ : i ∈ univ  ⊢ 0 ≤ ∫ (a : Cf), B (a i) (f a) (gr f a i) + (w (a i) + w0) * rest i f a
    rw [integral_add (nB f c i).1 (i3 i)]; /-> ⊢ 0 ≤ ∫ (a : Cf), B (a i) (f a) (gr f a i) ∂volume + ∫ (a : Cf), (w (a i) + w0) * rest i f a ∂volume -/ exact add_nonneg (nB f c i).2 (removal i c p (w := (w ·+w0)) (by fun_prop) wp)
  have i6 : Integrable fun x => (8*e+0.0032+β^2/2-NN (sec v) R)*f x^2 := by fun_prop
  have := integral_mono_ae (i1.add i5) (i2.add i6) (by
    --> ⊢ ((fun x => …) + fun a => ∑ i, (B (a i) (f a) (gr f a i) + (w (a i) + w0) * rest i f a)) ≤ᵐ[volume] (fun x => qM (fun x => ∑ i, (m (x i) + w0)) f x) + fun x => (8 * e + 32e-4 + β ^ 2 / 2 - NN (sec v) R) * f x ^ 2
    filter_upwards [ae_distinct,ae_all_iff.2 fun i : Fin 8 => ae_particle one i] with x d o
    --> x : Cf;  d : ∀ (i j : Fin 8), i ≠ j → x i ≠ x j
    --> o : ∀ (i : Fin 8) (u : ℝ) (p : Fin 3 → ℝ), B (x i) u p ≤ ∑ k, ∑ j, A v k j (x i) * (p k * p j) + ((w (x i) + w0) * ∑ k, p k ^ 2) / 2 + (∑ k, pd (unit k) m (x i) * (u * p k)) / 2 + (∑ a, -ZZ a * sec v (x i) (R a) + (w (x i) + w0) * ∑ a, -ZZ a * co (x i) (R a) + β * φ 0 (x i) - (∑ k, φ k (x i) * φ k (x i)) / 2 + e) * u ^ 2
    --> ⊢ ((fun x => (∑ i, Dv v (x i)) * en f x - St v x (f x) (gr f x)) + fun a => ∑ i, (B (a i) (f a) (gr f a i) + (w (a i) + w0) * rest i f a)) x ≤ ((fun x => qM (fun x => ∑ i, (m (x i) + w0)) f x) + fun x => (8 * e + 32e-4 + β ^ 2 / 2 - NN (sec v) R) * f x ^ 2) x
    have a (i j) : ∑ k, φ k (x i)*φ k (x j) ≤ (w (x i)+w (x j)+2*w0)*co (x i) (x j)+sec v (x i) (x j)+0.0001+if i = j then ∑ k, φ k (x i)*φ k (x i) else 0 := by
      split_ifs with n
      --> n : i = j  ⊢ ∑ k, φ k (x i) * φ k (x j) ≤ … + ∑ k, φ k (x i) * φ k (x i)
      · norm_num [n,sec]
      --> n : ¬i = j
      --> ⊢ ∑ k, φ k (x i) * φ k (x j) ≤ (w (x i) + w (x j) + 2 * w0) * co (x i) (x j) + sec v (x i) (x j) + 1e-4 + 0
      · simpa using two _ _ (d i j n)
    have b := sum_le_sum (s := univ) fun i _ => sum_le_sum (s := univ) fun j _ => a i j
    --> hb : ∀ (x : Space), ‖fderiv ℝ m x‖ ≤ b✝
    --> b : ∑ i, ∑ i_1, ∑ k, φ k (x i) * φ k (x i_1) ≤ ∑ i, ∑ i_1, ((w (x i) + w (x i_1) + 2 * w0) * co (x i) (x i_1) + sec v (x i) (x i_1) + 1e-4 + if i = i_1 then ∑ k, φ k (x i) * φ k (x i) else 0)
    simp only [sum_add_distrib,sum_ite_eq,mem_univ,if_true] at b
    --> b : … ≤ ∑ x_1, ∑ x_2, (w (x x_1) + w (x x_2) + 2 * w0) * co (x x_1) (x x_2) + ∑ x_1, ∑ x_2, sec v (x x_1) (x x_2) + ∑ x, ∑ x, 1e-4 + ∑ x_1, ∑ k, φ k (x x_1) * φ k (x x_1)
    have b1 : ∑ i, ∑ j, (w (x i)+w (x j)+2*w0)*co (x i) (x j) = 2*∑ i, (w (x i)+w0)*∑ j, co (x i) (x j) := by
      simp only [Fin.sum_univ_eight,cos]; ring
    have b2 : 2*β*∑ i, φ 0 (x i)-β^2 ≤ ∑ i, ∑ j, ∑ k, φ k (x i)*φ k (x j) := by
      simp only [Fin.sum_univ_three,sum_add_distrib,← sum_mul_sum]
      --> ⊢ 2 * β * ∑ i, φ 0 (x i) - β ^ 2 ≤ (∑ i, φ 0 (x i)) * ∑ i, φ 0 (x i) + (∑ i, φ 1 (x i)) * ∑ i, φ 1 (x i) + (∑ i, φ 2 (x i)) * ∑ i, φ 2 (x i)
      linarith [sq_nonneg (∑ i, φ 0 (x i)-β),sq_nonneg (∑ i, φ 1 (x i)),sq_nonneg (∑ i, φ 2 (x i))]
    rw [b1] at b
    --> b : … ≤ 2 * ∑ i, (w (x i) + w0) * ∑ j, co (x i) (x j) + ∑ x_1, ∑ x_2, sec v (x x_1) (x x_2) + ∑ x, ∑ x, 1e-4 + …
    have b3 := b2.trans b
    --> b3 : 2 * β * ∑ i, φ 0 (x i) - β ^ 2 ≤ 2 * ∑ i, (w (x i) + w0) * ∑ j, co (x i) (x j) + ∑ x_1, ∑ x_2, sec v (x x_1) (x x_2) + ∑ x, ∑ x, 1e-4 + ∑ x_1, ∑ k, φ k (x x_1) * φ k (x x_1)
    have o := sum_le_sum (s := univ) fun i _ => o i (f x) (gr f x i)
    --> o : ∑ i, B (x i) (f x) (gr f x i) ≤ ∑ i, (∑ k, ∑ j, A v k j (x i) * (gr f x i k * gr f x i j) + ((w (x i) + w0) * ∑ k, gr f x i k ^ 2) / 2 + (∑ k, pd (unit k) m (x i) * (f x * gr f x i k)) / 2 + … * f x ^ 2)
    simp only [Pi.add_apply,qM,g,St,PS,rest,mine,own]
    have hm' (y) : m y = Dv v y+w y := by rw [← hm]
    simp only [Fin.sum_univ_eight,hm'] at o b3 ⊢
    linear_combination o+f x^2/2*b3)
  --> this : ∫ (x : Cf), ((fun x => (∑ i, Dv v (x i)) * en f x - St v x (f x) (gr f x)) + fun a => ∑ i, (B (a i) (f a) (gr f a i) + (w (a i) + w0) * rest i f a)) x ≤ ∫ (x : Cf), ((fun x => qM (fun x => ∑ i, (m (x i) + w0)) f x) + fun x => (8 * e + 32e-4 + β ^ 2 / 2 - NN (sec v) R) * f x ^ 2) x
  rw [integral_add' i1 i5,integral_add' i2 i6,integral_const_mul] at this
  --> this : (∫ (a : Cf), (∑ i, Dv v (a i)) * en f a - St v a (f a) (gr f a)) + ∫ (a : Cf), … ≤ (∫ (a : Cf), qM (fun x => ∑ i, (m (x i) + w0)) f a) + … * ∫ (a : Cf), f a ^ 2
  linarith [H f c p]
end W
end
end

-- Module Spl
def Spl.Facts : Prop :=
  (∀ «x» : ℕ, «x» < (2 : ℕ) → (∀ «i» : ℕ, «i» < ((Numerics.«nb» «x») + (3 : ℕ)) → ((Numerics.«kn» «x» «i») < (Numerics.«kn» «x» («i» + (1 : ℕ)))))) ∧
  ((∀ «i» : ℕ, «i» < ((Numerics.«nb» (0 : ℕ)) + (4 : ℕ)) → ((Numerics.«kn» (0 : ℕ) «i») ≤ (13.140625 : ℝ))) ∧ (∀ «i» : ℕ, «i» … (the rest restates the numerics in Lean)
section
noncomputable section
namespace W
open Numerics Finset
set_option maxHeartbeats 400000
def Bl (x m r : ℝ) := |x-m| ≤ r
section
variable {x y m n r s : ℝ}
lemma Bl.c (x) : Bl x x 0 := by simp [Bl]
lemma Bl.add (a : Bl x m r) (b : Bl y n s) : Bl (x+y) (m+n) (r+s) := by unfold Bl at *; grind
lemma Bl.sub (a : Bl x m r) (b : Bl y n s) : Bl (x-y) (m-n) (r+s) := by unfold Bl at *; grind
lemma Bl.mx (a : Bl x m r) (b : Bl y n s) : Bl (max x y) (max m n) (max r s) := (abs_max_sub_max_le_max _ _ _ _).trans (max_le_max a b)
lemma Bl.cm (a : Bl x m r) (c) : Bl (c*x) (c*m) (|c| * r) := by unfold Bl at *; grw [← mul_sub,abs_mul,a]
lemma Bl.mul (a : Bl x m r) (b : Bl y n s) : Bl (x*y) (m*n) (|m| * s+r*(|n|+s)) := by
  unfold Bl at *; have := (abs_nonneg _).trans a
  rw [show x*y-m*n = m*(y-n)+(x-m)*(n+(y-n)) by ring]; grw [abs_add_le,abs_mul,abs_mul,abs_add_le n,a,b]
lemma Bl.lo (a : Bl x m r) : m-r ≤ x := by unfold Bl at *; grind
lemma Bl.hi (a : Bl x m r) : x ≤ m+r := by unfold Bl at *; grind
lemma Bl.pos (a : Bl x m r) (h : 0< m-r) : 0< x := h.trans_le a.lo
lemma Bl.is (a : Bl x m r) (t) (h : 0< t) : Bl (ism t x) ((ism t (m-r)+ism t (m+r))/2) (ism t (m-r)-(ism t (m-r)+ism t (m+r))/2) := by
  have k {a b} (l : a≤ b) : ism t b ≤ ism t a := by unfold ism; /-> ⊢ 1 / √(max b t) ≤ 1 / √(max a t) -/ gcongr
  refine abs_le.2 ⟨?_,?_⟩ <;> linarith [k a.lo,k a.hi]
lemma Bl.split (a : Bl x m r) : Bl x (m-r/2) (r/2) ∨ Bl x (m+r/2) (r/2) := by unfold Bl at *; /-> a : |x - m| ≤ r  ⊢ |x - (m - r / 2)| ≤ r / 2 ∨ |x - (m + r / 2)| ≤ r / 2 -/ grind
lemma pend_ok {e em er S sm sr w wm wr k km kr sg} (a : Bl e em er) (b : Bl S sm sr) (c : Bl w wm wr) (d : Bl k km kr) (z : 0≤ e)
    (h : 0< pend sg em er (sm-sr) (wm-wr) (km+kr)) (l : -sg*e≤ S) : max k 0*√e*e ≤ w*e+S := by
  simp only [pend,lt_max_iff,show (0.0:ℝ)=0 by norm_num] at h
  --> h : 0 < wm - wr - max (km + kr) 0 * √(em + er) - sg ∨ 0 < sm - sr + (wm - wr - max (km + kr) 0 * √(em + er)) * em - |wm - wr - max (km + kr) 0 * √(em + er)| * er
  have : max k 0*√e ≤ max (km+kr) 0*√(em+er) := by gcongr; /-> ⊢ k ≤ km + kr -/ exacts [d.hi,a.hi]
  grw [this,← c.lo]
  --> ⊢ max (km + kr) 0 * √(em + er) * e ≤ (wm - wr) * e + S
  rcases h with h|h
  --> h : 0 < wm - wr - max (km + kr) 0 * √(em + er) - sg
  · nlinarith
  --> h : 0 < sm - sr + (wm - wr - max (km + kr) 0 * √(em + er)) * em - |wm - wr - max (km + kr) 0 * √(em + er)| * er
  · linarith [(a.cm (wm-wr-max (km+kr) 0*√(em+er))).lo,b.lo]
end
structure Noise where
  (a b c d : ℝ)
  h : |a|≤ 1 ∧ |b|≤ 1 ∧ |c|≤ 1 ∧ |d|≤ 1
def Af (U : Noise) (x m a b c d r : ℝ) := Bl x (m+U.a*a+U.b*b+U.c*c+U.d*d) r
def A2 (u v x m a b r : ℝ) := Bl x (m+u*a+v*b) r
def An (u v : ℝ) (o n : ℕ) (r z : ℝ) (F : ℕ → ℝ) := A2 u v r (bx n 0) (bx n 1) 0 0 ∧ A2 u v z (bx n 2) 0 (bx n 3) 0 ∧ ∀ k, A2 u v (F k) (nm n (o+k)) (nu n (o+k)) (nv n (o+k)) (nw n (o+k))
section
variable {U : Noise} {x m a b c d r y n e f g h s : ℝ}
lemma Bl.cg (p : Bl x m r) (e : m=n) : Bl x n r := e ▸ p
lemma Af.kc (U x) : Af U x x 0 0 0 0 0 := (Bl.c x).cg (by ring)
lemma Af.ka (p : A2 U.a U.b x m e f r) : Af U x m e f 0 0 r := Bl.cg p (by ring)
lemma Af.kb (p : A2 U.c U.d x m e f r) : Af U x m 0 0 e f r := Bl.cg p (by ring)
lemma Af.add (p : Af U x m a b c d r) (q : Af U y n e f g h s) : Af U (x+y) (m+n) (a+e) (b+f) (c+g) (d+h) (r+s) := (Bl.add p q).cg (by ring)
lemma Af.sub (p : Af U x m a b c d r) (q : Af U y n e f g h s) : Af U (x-y) (m-n) (a-e) (b-f) (c-g) (d-h) (r+s) := (Bl.sub p q).cg (by ring)
lemma Af.cm (p : Af U x m a b c d r) (k) : Af U (k*x) (k*m) (k*a) (k*b) (k*c) (k*d) (|k| * r) := (Bl.cm p k).cg (by ring)
lemma Af.bl (p : Af U x m a b c d r) : Bl x m (|a|+|b|+|c|+|d|+r) := by
  obtain ⟨h1,h2,h3,h4⟩ := U.h
  --> h1 : |U.a| ≤ 1;  h2 : |U.b| ≤ 1;  h3 : |U.c| ≤ 1;  h4 : |U.d| ≤ 1
  unfold Af Bl at *
  --> p : |x - (m + U.a * a + U.b * b + U.c * c + U.d * d)| ≤ r  ⊢ |x - m| ≤ |a| + |b| + |c| + |d| + r
  rw [show x-m=U.a*a+U.b*b+U.c*c+U.d*d+(x-(m+U.a*a+U.b*b+U.c*c+U.d*d)) by ring]
  --> ⊢ |U.a * a + U.b * b + U.c * c + U.d * d + (x - (m + U.a * a + U.b * b + U.c * c + U.d * d))| ≤ |a| + |b| + |c| + |d| + r
  grw [abs_add_le,p,abs_add_le,abs_add_three]; simp only [abs_mul]; grw [h1,h2,h3,h4]; /-> ⊢ 1 * |a| + 1 * |b| + 1 * |c| + 1 * |d| + r ≤ |a| + |b| + |c| + |d| + r -/ simp
lemma Af.mul (p : Af U x m a b c d r) (q : Af U y n e f g h s) : Af U (x*y) (m*n) (m*e+n*a) (m*f+n*b) (m*g+n*c) (m*h+n*d) (|m| * s+|n| * r+(|a|+|b|+|c|+|d|+r)*(|e|+|f|+|g|+|h|+s)) := by
  have k := mul_le_mul p.bl q.bl (abs_nonneg _) ((abs_nonneg _).trans p.bl)
  --> k : |x - m| * |y - n| ≤ (|a| + |b| + |c| + |d| + r) * (|e| + |f| + |g| + |h| + s)
  rw [← abs_mul] at k
  --> k : |(x - m) * (y - n)| ≤ (|a| + |b| + |c| + |d| + r) * (|e| + |f| + |g| + |h| + s)
  exact le_trans (le_of_eq (by congr 1; ring)) ((abs_add_le _ _).trans (add_le_add ((Bl.cm q m).add (Bl.cm p n)) k))
lemma aend {t w k : ℝ} (p : 0< t) (z : 0≤ e) (a : 0< w*e+s) (b : 0<(w-k*(t/2*e+1/(2*t)))*e+s) : max k 0*√e*e ≤ w*e+s := by
  rcases le_total k 0 with h|h
  --> h : k ≤ 0
  · simpa [h] using a.le
  --> h : 0 ≤ k
  have : √e ≤ t/2*e+1/(2*t) := by field_simp; /-> ⊢ √e * t * 2 ≤ t ^ 2 * e + 1 -/ nlinarith [sq_nonneg (t*√e-1),Real.sq_sqrt z]
  grw [max_eq_left h,this]; /-> ⊢ k * (t / 2 * e + 1 / (2 * t)) * e ≤ w * e + s -/ linarith
end
structure Pt where
  o : ℕ
  (r z n0 n1 lam : ℝ)
def Pt.F (P : Pt) (k a b : ℕ) := DD (P.o+k) a b (P.r*P.r) P.z
lemma dmax (n : ℕ) (x : ℝ) : HasDerivAt (fun t : ℝ => max t 0^(n+2)) ((n+2)*max x 0^(n+1)) x := …  -- left out, as it's much like another proof
lemma dbs (x i) {a} (h : a<2) (t) : HasDerivAt (bs x i a) (bs x i (a+1) t) t := by
  refine HasDerivAt.fun_sum fun k _ => HasDerivAt.const_mul _ ?_
  --> k : ℕ;  x✝ : k ∈ range 5
  --> ⊢ HasDerivAt (fun y => fall a * max (kn x (i + k) - y) 0 ^ (3 - a)) (fall (a + 1) * max (kn x (i + k) - t) 0 ^ (3 - (a + 1))) t
  have d (n) := (dmax n _).comp t ((hasDerivAt_id' t).const_sub (kn x (i+k)))
  --> d : ∀ (n : ℕ), HasDerivAt ((fun t => max t 0 ^ (n + 2)) ∘ fun x_1 => kn x (i + k) - x_1) ((↑n + 2) * max (kn x (i + k) - t) 0 ^ (n + 1) * -1) t
  interval_cases a
  --> h : 0 < 2
  --> ⊢ HasDerivAt (fun y => fall 0 * max (kn x (i + k) - y) 0 ^ (3 - 0)) (fall (0 + 1) * max (kn x (i + k) - t) 0 ^ (3 - (0 + 1))) t
  · exact ((d 1).const_mul _).congr_deriv (by norm_num [fall])
  --> h : 1 < 2
  --> ⊢ HasDerivAt (fun y => fall 1 * max (kn x (i + k) - y) 0 ^ (3 - 1)) (fall (1 + 1) * max (kn x (i + k) - t) 0 ^ (3 - (1 + 1))) t
  · exact ((d 0).const_mul _).congr_deriv (by norm_num [fall]; /-> ⊢ 3 * (2 * max (kn x (i + k) - t) 0) = 6 * max (kn x (i + k) - t) 0 -/ ring)
lemma cbs (x i) {a} (h : a<2) : ContDiff ℝ 1 (bs x i a) := contDiff_one_iff_deriv.2 ⟨fun t => (dbs x i h t).differentiableAt,by
  --> ⊢ Continuous (deriv (bs x i a))
  rw [funext fun t => (dbs x i h t).deriv]; unfold bs; /-> ⊢ Continuous fun t => ∑ k ∈ range 5, wt x i k * (fall (a + 1) * max (kn x (i + k) - t) 0 ^ (3 - (a + 1))) -/ fun_prop⟩
lemma dDD (f) {a b} (ha : a<2) (hb : b<2) {s z : ℝ → ℝ} {s' z' t} (p : HasDerivAt s s' t) (q : HasDerivAt z z' t) :
    HasDerivAt (fun t => DD f a b (s t) (z t)) (s'*DD f (a+1) b (s t) (z t)+z'*DD f a (b+1) (s t) (z t)) t := by
  refine (HasDerivAt.fun_sum fun i _ => ((dbs 0 i ha _).comp t p).mul (HasDerivAt.fun_sum fun j _ => ((dbs 1 j hb _).comp t q).mul_const _)).congr_deriv ?_
  --> ⊢ ∑ i ∈ range (nb 0), (bs 0 i (a + 1) (s t) * s' * ∑ i_1 ∈ range (nb 1), (bs 1 i_1 b ∘ z) t * cc f i i_1 + (bs 0 i a ∘ s) t * ∑ i_1 ∈ range (nb 1), bs 1 i_1 (b + 1) (z t) * z' * cc f i i_1) = s' * DD f (a + 1) b (s t) (z t) + z' * DD f a (b + 1) (s t) (z t)
  simp only [DD,mul_sum,← sum_add_distrib,Function.comp]; congr! 2; /-> a✝¹ : x✝¹ ∈ range (nb 0);  a✝ : x✝ ∈ range (nb 1)  ⊢ bs 0 x✝¹ (a + 1) (s t) * s' * (bs 1 x✝ b (z t) * cc f x✝¹ x✝) + bs 0 x✝¹ a (s t) * (bs 1 x✝ (b + 1) (z t) * z' * cc f x✝¹ x✝) = s' * (bs 0 x✝¹ (a + 1) (s t) * (bs 1 x✝ b (z t) * cc f x✝¹ x✝)) + z' * (bs 0 x✝¹ a (s t) * (bs 1 x✝ (b + 1) (z t) * cc f x✝¹ x✝)) -/ ring
lemma mono_of {g : ℕ → ℝ} {n} (h : ∀ i< n, g i< g (i+1)) {i j} (a : i< j) (b : j≤ n) : g i< g j := by
  induction j, a using Nat.le_induction with
  | base => exact h _ b
  | succ j _ ih => exact (ih (by omega)).trans (h _ b)
lemma mono_le {g : ℕ → ℝ} {n} (h : ∀ i< n, g i< g (i+1)) {i j} (a : i≤ j) (b : j≤ n) : g i≤ g j := by
  rcases a.eq_or_lt with rfl|a; rfl; exact (mono_of h a b).le
lemma fall0 {a} (h : 2< a) : fall a = 0 := by unfold fall; /-> ⊢ (if a = 0 then 1 else if a = 1 then -3 else if a = 2 then 6 else 0) = 0 -/ grind
lemma bsr {x i t} (a) (h : ∀ k<5, kn x (i+k) ≤ t) : bs x i a t = 0 := sum_eq_zero fun k m => by
  --> ⊢ wt x i k * (fall a * max (kn x (i + k) - t) 0 ^ (3 - a)) = 0
  rcases le_or_gt a 2 with l|l
  --> l : a ≤ 2
  · simp [h k (mem_range.1 m),show 3-a≠0 by omega]
  --> l : 2 < a
  · simp [fall0 l]
lemma bsl {x i t} (a) (h : ∀ k<5, t ≤ kn x (i+k)) (n : ∀ k<5, ∀ l<5, k< l → kn x (i+k)< kn x (i+l)) : bs x i a t = 0 := by
  have I : Set.InjOn (fun k => kn x (i+k)-t) (range 5) := by intro k a l b e; simp at a b e; /-> k l : ℕ;  a : k < 5;  b : l < 5;  e : kn x (i + k) = kn x (i + l)  ⊢ k = l -/ grind
  have L := Lagrange.coeff_eq_sum (P := .X^(3-a)) I (by rw [Polynomial.degree_X_pow,card_range]; /-> ⊢ ↑(3 - a) < ↑5 -/ exact_mod_cast (by omega : 3-a<5))
  --> L : (Polynomial.X ^ (3 - a)).coeff (#(range 5) - 1) = ∑ i_1 ∈ range 5, Polynomial.eval (kn x (i + i_1) - t) (Polynomial.X ^ (3 - a)) / ∏ j ∈ (range 5).erase i_1, (kn x (i + i_1) - t - (kn x (i + j) - t))
  rw [Polynomial.coeff_X_pow,if_neg (by simp; omega)] at L
  --> L : 0 = ∑ i_1 ∈ range 5, Polynomial.eval (kn x (i + i_1) - t) (Polynomial.X ^ (3 - a)) / ∏ j ∈ (range 5).erase i_1, (kn x (i + i_1) - t - (kn x (i + j) - t))
  rw [← mul_zero ((kn x (i+4)-kn x i)*fall a),L,mul_sum]
  --> ⊢ bs x i a t = ∑ i_1 ∈ range 5, (kn x (i + 4) - kn x i) * fall a * (Polynomial.eval (kn x (i + i_1) - t) (Polynomial.X ^ (3 - a)) / ∏ j ∈ (range 5).erase i_1, (kn x (i + i_1) - t - (kn x (i + j) - t)))
  refine sum_congr rfl fun k m => ?_
  --> k : ℕ;  m : k ∈ range 5
  --> ⊢ wt x i k * (fall a * max (kn x (i + k) - t) 0 ^ (3 - a)) = (kn x (i + 4) - kn x i) * fall a * (Polynomial.eval (kn x (i + k) - t) (Polynomial.X ^ (3 - a)) / ∏ j ∈ (range 5).erase k, (kn x (i + k) - t - (kn x (i + j) - t)))
  rw [max_eq_left (sub_nonneg.2 (h k (mem_range.1 m)))]; simp [wt,prod_ite,filter_ne']; /-> ⊢ ((kn x (i + 4) - kn x i) / ∏ x_1 ∈ (range 5).erase k, (kn x (i + k) - kn x (i + x_1))) * (fall a * (kn x (i + k) - t) ^ (3 - a)) = (kn x (i + 4) - kn x i) * fall a * ((kn x (i + k) - t) ^ (3 - a) / ∏ x_1 ∈ (range 5).erase k, (kn x (i + k) - kn x (i + x_1))) -/ ring
variable (H : Spl.Facts)
include H
lemma DD0 {s z : ℝ} (h : 13.140625≤ s ∨ z≤ -5 ∨ 7.75≤ z) (f a b) : DD f a b s z = 0 := by
  obtain ⟨p,⟨q,r⟩,-⟩ := H
  --> p : ∀ x < 2, ∀ i < nb x + 3, kn x i < kn x (i + 1);  q : ∀ i < nb 0 + 4, kn 0 i ≤ 13.140625
  --> r : ∀ i < nb 1 + 4, -5 ≤ kn 1 i ∧ kn 1 i ≤ 7.75
  refine sum_eq_zero fun i m => ?_
  --> i : ℕ;  m : i ∈ range (nb 0)  ⊢ bs 0 i a s * ∑ j ∈ range (nb 1), bs 1 j b z * cc f i j = 0
  rw [mem_range] at m
  --> m : i < nb 0
  rcases h with h|h
  --> h : 13.140625 ≤ s
  · rw [bsr a fun k _ => (q _ (by omega)).trans h,zero_mul]
  --> h : z ≤ -5 ∨ 7.75 ≤ z
  refine mul_eq_zero_of_right _ (sum_eq_zero fun j m => mul_eq_zero_of_left ?_ _)
  --> j : ℕ;  m : j ∈ range (nb 1)  ⊢ bs 1 j b z = 0
  rw [mem_range] at m
  --> m : j < nb 1
  rcases h with h|h
  --> h : z ≤ -5
  · exact bsl b (fun k _ => h.trans (r _ (by omega)).1) fun k _ l _ _ => mono_of (p 1 (by simp)) (by omega) (by omega)
  --> h : 7.75 ≤ z
  · exact bsr b fun k _ => (r _ (by omega)).2.trans h
lemma DDz (d) : DD (8*d+1) 0 0 0 0 = 0 := by
  have := H.2.2.2.1.2.2.2.2.1
  --> this : 0 < raw 16
  have e : DD (8*d+1) 0 0 0 0 = raw (8*d+1)-raw (8*d+1)/raw 16*raw 16 := by
    simp only [DD,cc,show (8*d+1)%8=1 by omega,if_true]; generalize raw (8*d+1)/raw 16 = c
    --> c : ℝ
    --> ⊢ ∑ x ∈ range (nb 0), bs 0 x 0 0 * ∑ x_1 ∈ range (nb 1), bs 1 x_1 0 0 * (cf (8 * d + 1) x x_1 - c * cf 16 x x_1) = raw (8 * d + 1) - c * raw 16
    simp only [raw,mul_sum,← sum_sub_distrib]; congr! 2; /-> a✝¹ : x✝¹ ∈ range (nb 0);  a✝ : x✝ ∈ range (nb 1)  ⊢ bs 0 x✝¹ 0 0 * (bs 1 x✝ 0 0 * (cf (8 * d + 1) x✝¹ x✝ - c * cf 16 x✝¹ x✝)) = bs 0 x✝¹ 0 0 * (bs 1 x✝ 0 0 * cf (8 * d + 1) x✝¹ x✝) - c * (bs 0 x✝¹ 0 0 * (bs 1 x✝ 0 0 * cf 16 x✝¹ x✝)) -/ ring
  rw [e]; field_simp; /-> ⊢ raw (8 * d + 1) * (1 - 1) = 0 -/ ring
def In (x I : ℕ) (t : ℝ) := I< nc x ∧ gp x I≤ t ∧ t≤ gp x (I+1)
lemma gm {x i j} (h : x<2) (a : i≤ j) (b : j≤ nc x) : gp x i≤ gp x j := mono_le (fun i l => (H.2.2.1 x h i l).1) a b
lemma g0 {I} (h : I≤ nc 0) : 0≤ gp 0 I := H.2.2.2.1.1.ge.trans (gm H (by simp) (by simp) h)
lemma bst {x I i t} (a) (h : x<2) (l : I< nc x) (m : i∈range (nb x)) (p : |t-cen x I| ≤ hw x I) : bs x i a t = ∑ p ∈ range 4, bt x I i a p*(t-cen x I)^p := by
  simp only [bs,bt,sum_mul]; rw [sum_comm]; refine sum_congr rfl fun k n => ?_
  --> k : ℕ;  n : k ∈ range 5
  --> ⊢ wt x i k * (fall a * max (kn x (i + k) - t) 0 ^ (3 - a)) = ∑ x_1 ∈ range 4, (wt x i k * if kn x (i + k) ≤ eg x I then 0 else fall a * ↑((3 - a).choose x_1) * (-1) ^ x_1 * (kn x (i + k) - cen x I) ^ (3 - a - x_1)) * (t - cen x I) ^ x_1
  rcases lt_or_ge 2 a with z|z
  --> z : 2 < a
  · simp [fall0 z]
  --> z : a ≤ 2
  rw [mem_range] at m n; simp only [abs_le,cen,hw] at p
  --> m : i < nb x;  n : k < 5
  --> p : -((eg x (I + 1) - eg x I) / 2) ≤ t - (eg x I + eg x (I + 1)) / 2 ∧ t - (eg x I + eg x (I + 1)) / 2 ≤ (eg x (I + 1) - eg x I) / 2
  split_ifs with c
  --> c : kn x (i + k) ≤ eg x I
  --> ⊢ wt x i k * (fall a * max (kn x (i + k) - t) 0 ^ (3 - a)) = ∑ x_1 ∈ range 4, wt x i k * 0 * (t - cen x I) ^ x_1
  · rw [max_eq_right (by linarith)]; /-> ⊢ wt x i k * (fall a * 0 ^ (3 - a)) = ∑ x_1 ∈ range 4, wt x i k * 0 * (t - cen x I) ^ x_1 -/ simp [show 3-a≠0 by omega]
  --> c : ¬kn x (i + k) ≤ eg x I  ⊢ … = ∑ x_1 ∈ range 4, wt x i k * (… * …) * (t - cen x I) ^ x_1
  have := ((H.2.2.1 x h I l).2 (i+k) (by omega)).resolve_left c
  --> this : eg x (I + 1) ≤ kn x (i + k)
  rw [max_eq_left (by linarith)]; /-> ⊢ wt x i k * (fall a * (kn x (i + k) - t) ^ (3 - a)) = … -/ interval_cases a <;> simp [sum_range_succ,Nat.choose] <;> ring
lemma fld {I J r z rm rr zm zr} (i : In 0 I r) (j : In 1 J z) (hr : Bl r rm rr) (hz : Bl z zm zr) (f a b) : Bl (DD f a b (r*r) z) (fm f a b I J rm zm) (fr f a b I J rm rr zr) := by
  have u : |r*r-cen 0 I| ≤ hw 0 I := by
    have := g0 H i.1.le; obtain ⟨-,_,_⟩ := i
    --> this : 0 ≤ gp 0 I;  left✝ : gp 0 I ≤ r;  right✝ : r ≤ gp 0 (I + 1)
    simp only [cen,hw,eg,if_true,abs_le]; /-> ⊢ -((gp 0 (I + 1) ^ 2 - gp 0 I ^ 2) / 2) ≤ r * r - (gp 0 I ^ 2 + gp 0 (I + 1) ^ 2) / 2 ∧ r * r - (gp 0 I ^ 2 + gp 0 (I + 1) ^ 2) / 2 ≤ (gp 0 (I + 1) ^ 2 - gp 0 I ^ 2) / 2 -/ constructor <;> nlinarith
  have v : |z-cen 1 J| ≤ hw 1 J := by
    simp only [cen,hw,eg,one_ne_zero,if_false,abs_le]; /-> ⊢ -((gp 1 (J + 1) - gp 1 J) / 2) ≤ z - (gp 1 J + gp 1 (J + 1)) / 2 ∧ z - (gp 1 J + gp 1 (J + 1)) / 2 ≤ (gp 1 (J + 1) - gp 1 J) / 2 -/ constructor <;> linarith [j.2.1,j.2.2]
  have e : DD f a b (r*r) z = ∑ p ∈ range 4, ∑ q ∈ range 4, ct f a b I J p q*((r*r-cen 0 I)^p*(z-cen 1 J)^q) := by
    simp only [DD,ct,ht,sum_mul,mul_sum]
    --> ⊢ ∑ x ∈ range (nb 0), ∑ i ∈ range (nb 1), bs 0 x a (r * r) * (bs 1 i b z * cc f x i) = ∑ x ∈ range 4, ∑ x_1 ∈ range 4, ∑ x_2 ∈ range (nb 0), ∑ i ∈ range (nb 1), bt 0 I x_2 a x * (bt 1 J i b x_1 * cc f x_2 i) * ((r * r - cen 0 I) ^ x * (z - cen 1 J) ^ x_1)
    simp only [sum_comm (s := range 4) (t := range (nb _))]
    --> ⊢ … = ∑ x ∈ range (nb 0), ∑ y ∈ range (nb 1), ∑ x_1 ∈ range 4, ∑ x_2 ∈ range 4, bt 0 I x a x_1 * (bt 1 J y b x_2 * cc f x y) * ((r * r - cen 0 I) ^ x_1 * (z - cen 1 J) ^ x_2)
    refine sum_congr rfl fun k m => sum_congr rfl fun l n => ?_
    --> k : ℕ;  m : k ∈ range (nb 0);  l : ℕ;  n : l ∈ range (nb 1)
    --> ⊢ bs 0 k a (r * r) * (bs 1 l b z * cc f k l) = ∑ x ∈ range 4, ∑ x_1 ∈ range 4, bt 0 I k a x * (bt 1 J l b x_1 * cc f k l) * ((r * r - cen 0 I) ^ x * (z - cen 1 J) ^ x_1)
    rw [bst H a (by simp) i.1 m u,bst H b (by simp) j.1 n v]; simp only [sum_range_succ,sum_range_zero]; ring
  have e2 (u v) : ev f a b I J u v = ∑ p ∈ range 4, ∑ q ∈ range 4, ct f a b I J p q*(u^p*v^q) := by simp only [ev,sum_range_succ,sum_range_zero]; ring
  have c {x I t m r} (h : |t-cen x I| ≤ hw x I) (b : Bl t m r) : |clp x I m| ≤ hw x I ∧ |t-cen x I-clp x I m| ≤ r := by clear * - h b; unfold Bl at b; unfold clp; /-> b : |t - m| ≤ r  ⊢ |max (-hw x I) (min (hw x I) (m - cen x I))| ≤ hw x I ∧ |t - cen x I - max (-hw x I) (min (hw x I) (m - cen x I))| ≤ r -/ grind
  obtain ⟨u1,u2⟩ := c u (hr.mul hr); obtain ⟨v1,v2⟩ := c v hz
  --> u1 : |clp 0 I (rm * rm)| ≤ hw 0 I
  --> u2 : |r * r - cen 0 I - clp 0 I (rm * rm)| ≤ |rm| * rr + rr * (|rm| + rr);  v1 : |clp 1 J zm| ≤ hw 1 J
  --> v2 : |z - cen 1 J - clp 1 J zm| ≤ zr
  simp only [Bl,e,fm,e2,fr,L0,L1,sum_mul,← sum_sub_distrib,← sum_add_distrib]
  --> ⊢ |∑ x ∈ range 4, ∑ x_1 ∈ range 4, (ct f a b I J x x_1 * ((r * r - cen 0 I) ^ x * (z - cen 1 J) ^ x_1) - ct f a b I J x x_1 * (clp 0 I (rm * rm) ^ x * clp 1 J zm ^ x_1))| ≤ ∑ x ∈ range 4, ∑ x_1 ∈ range 4, (|ct f a b I J x x_1| * (↑x * hw 0 I ^ (x - 1) * hw 1 J ^ x_1) * (rr * (2 * |rm| + rr)) + |ct f a b I J x x_1| * (↑x_1 * hw 1 J ^ (x_1 - 1) * hw 0 I ^ x) * zr)
  refine (abs_sum_le_sum_abs _ _).trans (sum_le_sum fun p _ => (abs_sum_le_sum_abs _ _).trans (sum_le_sum fun q _ => ?_))
  --> p : ℕ;  x✝¹ : p ∈ range 4;  q : ℕ;  x✝ : q ∈ range 4
  --> ⊢ |ct f a b I J p q * ((r * r - cen 0 I) ^ p * (z - cen 1 J) ^ q) - ct f a b I J p q * (clp 0 I (rm * rm) ^ p * clp 1 J zm ^ q)| ≤ |ct f a b I J p q| * (↑p * hw 0 I ^ (p - 1) * hw 1 J ^ q) * (rr * (2 * |rm| + rr)) + |ct f a b I J p q| * (↑q * hw 1 J ^ (q - 1) * hw 0 I ^ p) * zr
  have k {x y w z A B r s : ℝ} (a : |x|≤ A) (b : |y|≤ A) (c : |w|≤ B) (d : |z|≤ B) (e : |x-y|≤ r) (f : |w-z|≤ s) : |x^p*w^q-y^p*z^q| ≤ r*p*A^(p-1)*B^q+A^p*(s*q*B^(q-1)) := by
    have := (abs_nonneg _).trans a; have := (abs_nonneg _).trans c; have := (abs_nonneg _).trans e; have := (abs_nonneg _).trans f
    --> this✝² : 0 ≤ A;  this✝¹ : 0 ≤ B;  this✝ : 0 ≤ r;  this : 0 ≤ s
    rw [show x^p*w^q-y^p*z^q = (x^p-y^p)*w^q+y^p*(w^q-z^q) by ring]
    --> ⊢ |(x ^ p - y ^ p) * w ^ q + y ^ p * (w ^ q - z ^ q)| ≤ …
    grw [abs_add_le,abs_mul,abs_mul,abs_pow,abs_pow,abs_pow_sub_pow_le,abs_pow_sub_pow_le,max_le a b,max_le c d]; /-> ⊢ |x - y| * ↑p * A ^ (p - 1) * |w| ^ q + |y| ^ p * (|w - z| * ↑q * B ^ (q - 1)) ≤ … -/ gcongr
  rw [← mul_sub,abs_mul]; grw [k u u1 v v1 u2 v2]; /-> ⊢ |ct f a b I J p q| * ((|rm| * rr + rr * (|rm| + rr)) * ↑p * hw 0 I ^ (p - 1) * hw 1 J ^ q + hw 0 I ^ p * (zr * ↑q * hw 1 J ^ (q - 1))) ≤ … -/ linarith
end W
end
end

-- Module Leaf
section
noncomputable section
namespace W
open Numerics
set_option maxRecDepth 20000
set_option maxHeartbeats 2000000
lemma Af.eq {U x m a b c d r n e f g h s} (p : Af U x m a b c d r) (_ : m=n) (_ : a=e) (_ : b=f) (_ : c=g) (_ : d=h) (_ : r=s) : Af U x n e f g h s := by subst_vars; /-> p : Af U x n e f g h s -/ exact p
macro "zz" : tactic => `(tactic| ((try simp -zeta only [abs_zero,mul_zero,zero_mul,add_zero,zero_add,sub_zero,zero_sub]) <;> rfl))
def s11 (P : Pt) : ℝ := ((P.F 0 0 0)+((2:ℝ)*((P.r*P.r)*(P.F 0 1 0))))
def s12 (P : Pt) : ℝ := (P.r*(((0.5:ℝ)*(P.F 0 0 1))+(P.F 1 1 0)))
def kk (P : Pt) : ℝ := ((((0.5:ℝ)*(P.F 2 0 0))+(0.000005:ℝ))-((0.00390625:ℝ)*(((P.n0:ℝ)*(par (P.o+0):ℝ))+((P.n1:ℝ)*(par (P.o+1):ℝ)))))
def hy0 (P : Pt) : ℝ := (((1:ℝ)-(P.n0:ℝ))*((ism 0.000244 ((P.r*P.r)+(P.z*P.z)))*((P.F 2 0 0)+(((ism 0.000244 ((P.r*P.r)+(P.z*P.z)))*(ism 0.000244 ((P.r*P.r)+(P.z*P.z))))*(((P.F 0 0 0)*(P.r*P.r))+((P.F 1 0 0)*P.z))))))
def hy1 (P : Pt) : ℝ := (((1:ℝ)-(P.n1:ℝ))*((ism 0.000244 ((P.r*P.r)+((P.z-(1.66:ℝ))*(P.z-(1.66:ℝ)))))*((P.F 2 0 0)+(((ism 0.000244 ((P.r*P.r)+((P.z-(1.66:ℝ))*(P.z-(1.66:ℝ)))))*(ism 0.000244 ((P.r*P.r)+((P.z-(1.66:ℝ))*(P.z-(1.66:ℝ))))))*(((P.F 0 0 0)*(P.r*P.r))+(((P.F 1 0 0)-(dd (P.o/8):ℝ))*(P.z-(1.66:ℝ))))))))
def ex0 (P : Pt) : ℝ := (max ((ism 0.001 (((P.r-(3.734:ℝ))*(P.r-(3.734:ℝ)))+((P.z-(0.585:ℝ))*(P.z-(0.585:ℝ)))))*(max ((P.F 2 0 0)+(((ism 0.001 (((P.r-(3.734:ℝ))*(P.r-(3.734:ℝ)))+((P.z-(0.585:ℝ))*(P.z-(0.585:ℝ)))))*(ism 0.001 (((P.r-(3.734:ℝ))*(P.r-(3.734:ℝ)))+((P.z-(0.585:ℝ))*(P.z-(0.585:ℝ))))))*(((P.F 0 0 0)*(P.r*(P.r-(3.734:ℝ))))+((P.F 1 0 0)*(P.z-(0.585:ℝ)))))) ((P.F 2 0 0)+(((ism 0.001 (((P.r+(3.734:ℝ))*(P.r+(3.734:ℝ)))+((P.z-(0.585:ℝ))*(P.z-(0.585:ℝ)))))*(ism 0.001 (((P.r+(3.734:ℝ))*(P.r+(3.734:ℝ)))+((P.z-(0.585:ℝ))*(P.z-(0.585:ℝ))))))*(((P.F 0 0 0)*(P.r*(P.r+(3.734:ℝ))))+((P.F 1 0 0)*(P.z-(0.585:ℝ)))))))) ((ism 0.001 (((P.r+(3.734:ℝ))*(P.r+(3.734:ℝ)))+((P.z-(0.585:ℝ))*(P.z-(0.585:ℝ)))))*(max ((P.F 2 0 0)+(((ism 0.001 (((P.r-(3.734:ℝ))*(P.r-(3.734:ℝ)))+((P.z-(0.585:ℝ))*(P.z-(0.585:ℝ)))))*(ism 0.001 (((P.r-(3.734:ℝ))*(P.r-(3.734:ℝ)))+((P.z-(0.585:ℝ))*(P.z-(0.585:ℝ))))))*(((P.F 0 0 0)*(P.r*(P.r-(3.734:ℝ))))+((P.F 1 0 0)*(P.z-(0.585:ℝ)))))) ((P.F 2 0 0)+(((ism 0.001 (((P.r+(3.734:ℝ))*(P.r+(3.734:ℝ)))+((P.z-(0.585:ℝ))*(P.z-(0.585:ℝ)))))*(ism 0.001 (((P.r+(3.734:ℝ))*(P.r+(3.734:ℝ)))+((P.z-(0.585:ℝ))*(P.z-(0.585:ℝ))))))*(((P.F 0 0 0)*(P.r*(P.r+(3.734:ℝ))))+((P.F 1 0 0)*(P.z-(0.585:ℝ)))))))))
def ex1 (P : Pt) : ℝ := (max ((ism 0.001 (((P.r-(6.793:ℝ))*(P.r-(6.793:ℝ)))+((P.z+(3.251:ℝ))*(P.z+(3.251:ℝ)))))*(max ((P.F 2 0 0)+(((ism 0.001 (((P.r-(6.793:ℝ))*(P.r-(6.793:ℝ)))+((P.z+(3.251:ℝ))*(P.z+(3.251:ℝ)))))*(ism 0.001 (((P.r-(6.793:ℝ))*(P.r-(6.793:ℝ)))+((P.z+(3.251:ℝ))*(P.z+(3.251:ℝ))))))*(((P.F 0 0 0)*(P.r*(P.r-(6.793:ℝ))))+((P.F 1 0 0)*(P.z+(3.251:ℝ)))))) ((P.F 2 0 0)+(((ism 0.001 (((P.r+(6.793:ℝ))*(P.r+(6.793:ℝ)))+((P.z+(3.251:ℝ))*(P.z+(3.251:ℝ)))))*(ism 0.001 (((P.r+(6.793:ℝ))*(P.r+(6.793:ℝ)))+((P.z+(3.251:ℝ))*(P.z+(3.251:ℝ))))))*(((P.F 0 0 0)*(P.r*(P.r+(6.793:ℝ))))+((P.F 1 0 0)*(P.z+(3.251:ℝ)))))))) ((ism 0.001 (((P.r+(6.793:ℝ))*(P.r+(6.793:ℝ)))+((P.z+(3.251:ℝ))*(P.z+(3.251:ℝ)))))*(max ((P.F 2 0 0)+(((ism 0.001 (((P.r-(6.793:ℝ))*(P.r-(6.793:ℝ)))+((P.z+(3.251:ℝ))*(P.z+(3.251:ℝ)))))*(ism 0.001 (((P.r-(6.793:ℝ))*(P.r-(6.793:ℝ)))+((P.z+(3.251:ℝ))*(P.z+(3.251:ℝ))))))*(((P.F 0 0 0)*(P.r*(P.r-(6.793:ℝ))))+((P.F 1 0 0)*(P.z+(3.251:ℝ)))))) ((P.F 2 0 0)+(((ism 0.001 (((P.r+(6.793:ℝ))*(P.r+(6.793:ℝ)))+((P.z+(3.251:ℝ))*(P.z+(3.251:ℝ)))))*(ism 0.001 (((P.r+(6.793:ℝ))*(P.r+(6.793:ℝ)))+((P.z+(3.251:ℝ))*(P.z+(3.251:ℝ))))))*(((P.F 0 0 0)*(P.r*(P.r+(6.793:ℝ))))+((P.F 1 0 0)*(P.z+(3.251:ℝ)))))))))
def UU (P : Pt) : ℝ := (((((((((((2:ℝ)*((P.F 3 0 0)+((P.r*P.r)*(P.F 3 1 0))))+(P.F 4 0 1))+(par (P.o+5):ℝ))+((par (P.o+4):ℝ)*(P.F 5 0 0)))-((0.5:ℝ)*((((P.F 5 0 0)*(P.F 5 0 0))+((P.F 6 0 0)*(P.F 6 0 0)))+((P.F 7 0 0)*(P.F 7 0 0)))))-((160:ℝ)*(((P.n0:ℝ)*(par (P.o+0):ℝ))+((P.n1:ℝ)*(par (P.o+1):ℝ)))))-(hy0 P))-(hy1 P))-((3:ℝ)*(ex0 P)))-((4:ℝ)*(ex1 P)))
def g1 (P : Pt) : ℝ := (P.r*(((((2:ℝ)*(P.F 0 1 0))+((P.r*P.r)*(P.F 0 2 0)))+((0.5:ℝ)*((P.F 1 1 1)+(P.F 2 1 0))))+(P.F 3 0 0)))
def g2 (P : Pt) : ℝ := (((0.5:ℝ)*(((P.F 0 0 1)+((P.r*P.r)*(P.F 0 1 1)))+((0.5:ℝ)*((P.F 1 0 2)+(P.F 2 0 1)))))+(P.F 4 0 0))
def a2 (P : Pt) : ℝ := (((P.F 1 0 1)+(kk P))-(((ism 0.0000001 ((s11 P)+(kk P)))*(ism 0.0000001 ((s11 P)+(kk P))))*((s12 P)*(s12 P))))
def a3 (P : Pt) : ℝ := (((UU P)-(((ism 0.0000001 ((s11 P)+(kk P)))*(ism 0.0000001 ((s11 P)+(kk P))))*((g1 P)*(g1 P))))-(((ism 0.0000001 (a2 P))*(ism 0.0000001 (a2 P)))*(((g2 P)-((((ism 0.0000001 ((s11 P)+(kk P)))*(ism 0.0000001 ((s11 P)+(kk P))))*(s12 P))*(g1 P)))*((g2 P)-((((ism 0.0000001 ((s11 P)+(kk P)))*(ism 0.0000001 ((s11 P)+(kk P))))*(s12 P))*(g1 P))))))
def Ok (P : Pt) (I J : ℕ) := (0< (((s11 P)+(kk P))-(0.0000001:ℝ)) ∧ 0< ((a2 P)-(0.0000001:ℝ)) ∧ 0< (a3 P) ∧ 0< ((P.F 0 0 0)+(kk P)) ∧ 0< ((P.F 2 0 0)+(0.00002:ℝ)) ∧ 0< ((P.F 0 0 0)+(sig (P.o/8) I J:ℝ)) ∧ 0< ((s11 P)+(sig (P.o/8) I J:ℝ)) ∧ 0< ((((s11 P)+(sig (P.o/8) I J:ℝ))*((P.F 1 0 1)+(sig (P.o/8) I J:ℝ)))-((s12 P)*(s12 P)))) ∧ (0<0.5-P.n0-P.n1 ∨ 0< ((P.lam:ℝ)-(P.F 0 0 0)) ∧ 0< ((P.lam:ℝ)-(s11 P)) ∧ 0< ((((P.lam:ℝ)-(s11 P))*((P.lam:ℝ)-(P.F 1 0 1)))-((s12 P)*(s12 P))) ∧ 0< (((((P.n0:ℝ)*(par (P.o+0):ℝ))+((P.n1:ℝ)*(par (P.o+1):ℝ)))-(P.lam:ℝ))-(P.F 2 0 0)))
lemma leaf_ok (P : Pt) (I J rm rr zm zr) (hr : Bl P.r rm rr) (hz : Bl P.z zm zr) (H : ∀ k a b, Bl (P.F k a b) (fm (P.o+k) a b I J rm zm) (fr (P.o+k) a b I J rm rr zr)) : 0<leaf P.o I J P.n0 P.n1 P.lam rm rr zm zr → Ok P I J := by
  delta leaf; beta_reduce; extract_lets -merge cu cv cs m1 r1 m2 r2 m3 r3 m4 r4 m5 r5 m6 r6 m7 r7 m8 r8 m9 r9 m10 r10 m11 r11 m12 r12 m13 r13 m14 r14 m15 r15 m16 r16 m17 r17 m18 r18 m19 r19 m20 r20 m21 r21 m22 r22 m23 r23 m24 r24 m25 r25 m26 r26 m27 r27 m28 r28 m29 r29 m30 r30 m31 r31 m32 r32 m33 r33 m34 r34 m35 r35 m36 r36 m37 r37 m38 r38 m39 r39 m40 r40 m41 r41 m42 r42 m43 r43 m44 r44 m45 r45 m46 r46 m47 r47 m48 r48 m49 r49 m50 r50 m51 r51 m52 r52 m53 r53 m54 r54 m55 r55 m56 r56 m57 r57 m58 r58 m59 r59 m60 r60 m61 r61 m62 r62 m63 r63 m64 r64 m65 r65 m66 r66 m67 r67 m68 r68 m69 r69 m70 r70 m71 r71 m72 r72 m73 r73 m74 r74 m75 r75 m76 r76 m77 r77 m78 r78 m79 r79 m80 r80 m81 r81 m82 r82 m83 r83 m84 r84 m85 r85 m86 r86 m87 r87 m88 r88 m89 r89 m90 r90 m91 r91 m92 r92 m93 r93 m94 r94 m95 r95 m96 r96 m97 r97 m98 r98 m99 r99 m100 r100 m101 r101 m102 r102 m103 r103 m104 r104 m105 r105 m106 r106 m107 r107 m108 r108 m109 r109 m110 r110 m111 r111 m112 r112 m113 r113 m114 r114 m115 r115 m116 r116 m117 r117 m118 r118 m119 r119 m120 r120 m121 r121 m122 r122 m123 r123 m124 r124 m125 r125 m126 r126 m127 r127 m128 r128 m129 r129 m130 r130 m131 r131 m132 r132 m133 r133 m134 r134 m135 r135 m136 r136 m137 r137 m138 r138 m139 r139 m140 r140 m141 r141 m142 r142 m143 r143 m144 r144 m145 r145 m146 r146 m147 r147 m148 r148 m149 r149 m150 r150 m151 r151 m152 r152 m153 r153 m154 r154 m155 r155 m156 r156 m157 r157 m158 r158 m159 r159 m160 r160 m161 r161 m162 r162 m163 r163 m164 r164 m165 r165 m166 r166 m167 r167 m168 r168 m169 r169 m170 r170 m171 r171 m172 r172 m173 r173 m174 r174 m175 r175 m176 r176 m177 r177 m178 r178 m179 r179 m180 r180 m181 r181 m182 r182 m183 r183 m184 r184
  --> cu cv cs m1 r1 m2 r2 m3 r3 m4 r4 m5 r5 m6 r6 m7 r7 m8 r8 m9 r9 m10 r10 m11 r11 m12 r12 m13 r13 m14 r14 m15 r15 m16 r16 m17 r17 m18 r18 m19 r19 m20 r20 m21 r21 m22 r22 m23 r23 m24 r24 m25 r25 m26 r26 m27 r27 m28 r28 m29 r29 m30 r30 m31 r31 m32 r32 m33 r33 m34 r34 m35 r35 m36 r36 m37 r37 m38 r38 m39 r39 m40 r40 m41 r41 m42 r42 m43 r43 m44 r44 m45 r45 m46 r46 m47 r47 m48 r48 m49 r49 m50 r50 m51 r51 m52 r52 m53 r53 m54 r54 m55 r55 m56 r56 m57 r57 m58 r58 m59 r59 m60 r60 m61 r61 m62 r62 m63 r63 m64 r64 m65 r65 m66 r66 m67 r67 m68 r68 m69 r69 m70 r70 m71 r71 m72 r72 m73 r73 m74 r74 m75 r75 m76 r76 m77 r77 m78 r78 m79 r79 m80 r80 m81 r81 m82 r82 m83 r83 m84 r84 m85 r85 m86 r86 m87 r87 m88 r88 m89 r89 m90 r90 m91 r91 m92 r92 m93 r93 m94 r94 m95 r95 m96 r96 m97 r97 m98 r98 m99 r99 m100 r100 m101 r101 m102 r102 m103 r103 m104 r104 m105 r105 m106 r106 m107 r107 m108 r108 m109 r109 m110 r110 m111 r111 m112 r112 m113 r113 m114 r114 m115 r115 m116 r116 m117 r117 m118 r118 m119 r119 m120 r120 m121 r121 m122 r122 m123 r123 m124 r124 m125 r125 m126 r126 m127 r127 m128 r128 m129 r129 m130 r130 m131 r131 m132 r132 m133 r133 m134 r134 m135 r135 m136 r136 m137 r137 m138 r138 m139 r139 m140 r140 m141 r141 m142 r142 m143 r143 m144 r144 m145 r145 m146 r146 m147 r147 m148 r148 m149 r149 m150 r150 m151 r151 m152 r152 m153 r153 m154 r154 m155 r155 m156 r156 m157 r157 m158 r158 m159 r159 m160 r160 m161 r161 m162 r162 m163 r163 m164 r164 m165 r165 m166 r166 m167 r167 m168 r168 m169 r169 m170 r170 m171 r171 m172 r172 m173 r173 m174 r174 m175 r175 m176 r176 m177 r177 m178 r178 m179 r179 m180 r180 m181 r181 m182 r182 m183 r183 m184 r184 : ℝ
  --> ⊢ 0 < min (min (m169 - r169) (min (m170 - r170) (min (m168 - r168) (min (m171 - r171) (min (m172 - r172) (min (m173 - r173) (min (m174 - r174) (m177 - r177)))))))) (max (0.5 - P.n0 - P.n1) (min (m178 - r178) (min (m179 - r179) (min (m182 - r182) (m184 - r184))))) → Ok P I J
  have h1 : Bl (P.r*P.r) m1 r1 := hr.mul hr
  have h2 : Bl (P.F 0 0 0) m2 r2 := H 0 0 0
  have h3 : Bl (P.F 1 0 0) m3 r3 := H 1 0 0
  have h4 : Bl (P.F 2 0 0) m4 r4 := H 2 0 0
  have h5 : Bl (P.F 0 1 0) m5 r5 := H 0 1 0
  have h6 : Bl ((P.r*P.r)*(P.F 0 1 0)) m6 r6 := h1.mul h5
  have h7 : Bl ((2:ℝ)*((P.r*P.r)*(P.F 0 1 0))) m7 r7 := h6.cm (2:ℝ)
  have h8 : Bl ((P.F 0 0 0)+((2:ℝ)*((P.r*P.r)*(P.F 0 1 0)))) m8 r8 := h2.add h7
  have hs11 : Bl (s11 P) m8 r8 := h8
  have h9 : Bl (P.F 0 0 1) m9 r9 := H 0 0 1
  have h10 : Bl ((0.5:ℝ)*(P.F 0 0 1)) m10 r10 := h9.cm (0.5:ℝ)
  have h11 : Bl (P.F 1 1 0) m11 r11 := H 1 1 0
  have h12 : Bl (((0.5:ℝ)*(P.F 0 0 1))+(P.F 1 1 0)) m12 r12 := h10.add h11
  have h13 : Bl (P.r*(((0.5:ℝ)*(P.F 0 0 1))+(P.F 1 1 0))) m13 r13 := hr.mul h12
  have hs12 : Bl (s12 P) m13 r13 := h13
  have h14 : Bl (P.F 1 0 1) m14 r14 := H 1 0 1
  have h15 : Bl ((P.n0:ℝ)*(par (P.o+0):ℝ)) m15 r15 := (Bl.c (par (P.o+0))).cm (P.n0:ℝ)
  have h16 : Bl ((P.n1:ℝ)*(par (P.o+1):ℝ)) m16 r16 := (Bl.c (par (P.o+1))).cm (P.n1:ℝ)
  have h17 : Bl (((P.n0:ℝ)*(par (P.o+0):ℝ))+((P.n1:ℝ)*(par (P.o+1):ℝ))) m17 r17 := h15.add h16
  have h18 : Bl ((0.5:ℝ)*(P.F 2 0 0)) m18 r18 := h4.cm (0.5:ℝ)
  have h19 : Bl (((0.5:ℝ)*(P.F 2 0 0))+(0.000005:ℝ)) m19 r19 := h18.add (Bl.c (0.000005))
  have h20 : Bl ((0.00390625:ℝ)*(((P.n0:ℝ)*(par (P.o+0):ℝ))+((P.n1:ℝ)*(par (P.o+1):ℝ)))) m20 r20 := h17.cm (0.00390625:ℝ)
  have h21 : Bl ((((0.5:ℝ)*(P.F 2 0 0))+(0.000005:ℝ))-((0.00390625:ℝ)*(((P.n0:ℝ)*(par (P.o+0):ℝ))+((P.n1:ℝ)*(par (P.o+1):ℝ))))) m21 r21 := h19.sub h20
  have hkk : Bl (kk P) m21 r21 := h21
  have h22 : Bl (P.z-(1.66:ℝ)) m22 r22 := hz.sub (Bl.c (1.66))
  have h23 : Bl (P.F 3 0 0) m23 r23 := H 3 0 0
  have h24 : Bl (P.F 3 1 0) m24 r24 := H 3 1 0
  have h25 : Bl ((P.r*P.r)*(P.F 3 1 0)) m25 r25 := h1.mul h24
  have h26 : Bl ((P.F 3 0 0)+((P.r*P.r)*(P.F 3 1 0))) m26 r26 := h23.add h25
  have h27 : Bl ((2:ℝ)*((P.F 3 0 0)+((P.r*P.r)*(P.F 3 1 0)))) m27 r27 := h26.cm (2:ℝ)
  have h28 : Bl (P.F 4 0 1) m28 r28 := H 4 0 1
  have h29 : Bl (((2:ℝ)*((P.F 3 0 0)+((P.r*P.r)*(P.F 3 1 0))))+(P.F 4 0 1)) m29 r29 := h27.add h28
  have h30 : Bl ((((2:ℝ)*((P.F 3 0 0)+((P.r*P.r)*(P.F 3 1 0))))+(P.F 4 0 1))+(par (P.o+5):ℝ)) m30 r30 := h29.add (Bl.c (par (P.o+5)))
  have h31 : Bl (P.F 5 0 0) m31 r31 := H 5 0 0
  have h32 : Bl ((par (P.o+4):ℝ)*(P.F 5 0 0)) m32 r32 := h31.cm (par (P.o+4):ℝ)
  have h33 : Bl (((((2:ℝ)*((P.F 3 0 0)+((P.r*P.r)*(P.F 3 1 0))))+(P.F 4 0 1))+(par (P.o+5):ℝ))+((par (P.o+4):ℝ)*(P.F 5 0 0))) m33 r33 := h30.add h32
  have h34 : Bl ((P.F 5 0 0)*(P.F 5 0 0)) m34 r34 := h31.mul h31
  have h35 : Bl (P.F 6 0 0) m35 r35 := H 6 0 0
  have h36 : Bl ((P.F 6 0 0)*(P.F 6 0 0)) m36 r36 := h35.mul h35
  have h37 : Bl (((P.F 5 0 0)*(P.F 5 0 0))+((P.F 6 0 0)*(P.F 6 0 0))) m37 r37 := h34.add h36
  have h38 : Bl (P.F 7 0 0) m38 r38 := H 7 0 0
  have h39 : Bl ((P.F 7 0 0)*(P.F 7 0 0)) m39 r39 := h38.mul h38
  have h40 : Bl ((((P.F 5 0 0)*(P.F 5 0 0))+((P.F 6 0 0)*(P.F 6 0 0)))+((P.F 7 0 0)*(P.F 7 0 0))) m40 r40 := h37.add h39
  have h41 : Bl ((0.5:ℝ)*((((P.F 5 0 0)*(P.F 5 0 0))+((P.F 6 0 0)*(P.F 6 0 0)))+((P.F 7 0 0)*(P.F 7 0 0)))) m41 r41 := h40.cm (0.5:ℝ)
  have h42 : Bl ((((((2:ℝ)*((P.F 3 0 0)+((P.r*P.r)*(P.F 3 1 0))))+(P.F 4 0 1))+(par (P.o+5):ℝ))+((par (P.o+4):ℝ)*(P.F 5 0 0)))-((0.5:ℝ)*((((P.F 5 0 0)*(P.F 5 0 0))+((P.F 6 0 0)*(P.F 6 0 0)))+((P.F 7 0 0)*(P.F 7 0 0))))) m42 r42 := h33.sub h41
  have h43 : Bl ((160:ℝ)*(((P.n0:ℝ)*(par (P.o+0):ℝ))+((P.n1:ℝ)*(par (P.o+1):ℝ)))) m43 r43 := h17.cm (160:ℝ)
  have h44 : Bl (((((((2:ℝ)*((P.F 3 0 0)+((P.r*P.r)*(P.F 3 1 0))))+(P.F 4 0 1))+(par (P.o+5):ℝ))+((par (P.o+4):ℝ)*(P.F 5 0 0)))-((0.5:ℝ)*((((P.F 5 0 0)*(P.F 5 0 0))+((P.F 6 0 0)*(P.F 6 0 0)))+((P.F 7 0 0)*(P.F 7 0 0)))))-((160:ℝ)*(((P.n0:ℝ)*(par (P.o+0):ℝ))+((P.n1:ℝ)*(par (P.o+1):ℝ))))) m44 r44 := h42.sub h43
  have h45 : Bl (P.z*P.z) m45 r45 := hz.mul hz
  have h46 : Bl ((P.r*P.r)+(P.z*P.z)) m46 r46 := h1.add h45
  have h47 : Bl (ism 0.000244 ((P.r*P.r)+(P.z*P.z))) m47 r47 := h46.is 0.000244 (by norm_num)
  have h48 : Bl ((1:ℝ)-(P.n0:ℝ)) m48 r48 := (Bl.c (1)).sub (Bl.c (P.n0))
  have h49 : Bl ((ism 0.000244 ((P.r*P.r)+(P.z*P.z)))*(ism 0.000244 ((P.r*P.r)+(P.z*P.z)))) m49 r49 := h47.mul h47
  have h50 : Bl ((P.F 0 0 0)*(P.r*P.r)) m50 r50 := h2.mul h1
  have h51 : Bl ((P.F 1 0 0)*P.z) m51 r51 := h3.mul hz
  have h52 : Bl (((P.F 0 0 0)*(P.r*P.r))+((P.F 1 0 0)*P.z)) m52 r52 := h50.add h51
  have h53 : Bl (((ism 0.000244 ((P.r*P.r)+(P.z*P.z)))*(ism 0.000244 ((P.r*P.r)+(P.z*P.z))))*(((P.F 0 0 0)*(P.r*P.r))+((P.F 1 0 0)*P.z))) m53 r53 := h49.mul h52
  have h54 : Bl ((P.F 2 0 0)+(((ism 0.000244 ((P.r*P.r)+(P.z*P.z)))*(ism 0.000244 ((P.r*P.r)+(P.z*P.z))))*(((P.F 0 0 0)*(P.r*P.r))+((P.F 1 0 0)*P.z)))) m54 r54 := h4.add h53
  have h55 : Bl ((ism 0.000244 ((P.r*P.r)+(P.z*P.z)))*((P.F 2 0 0)+(((ism 0.000244 ((P.r*P.r)+(P.z*P.z)))*(ism 0.000244 ((P.r*P.r)+(P.z*P.z))))*(((P.F 0 0 0)*(P.r*P.r))+((P.F 1 0 0)*P.z))))) m55 r55 := h47.mul h54
  have h56 : Bl (((1:ℝ)-(P.n0:ℝ))*((ism 0.000244 ((P.r*P.r)+(P.z*P.z)))*((P.F 2 0 0)+(((ism 0.000244 ((P.r*P.r)+(P.z*P.z)))*(ism 0.000244 ((P.r*P.r)+(P.z*P.z))))*(((P.F 0 0 0)*(P.r*P.r))+((P.F 1 0 0)*P.z)))))) m56 r56 := h48.mul h55
  have hhy0 : Bl (hy0 P) m56 r56 := h56
  have h57 : Bl ((((((((2:ℝ)*((P.F 3 0 0)+((P.r*P.r)*(P.F 3 1 0))))+(P.F 4 0 1))+(par (P.o+5):ℝ))+((par (P.o+4):ℝ)*(P.F 5 0 0)))-((0.5:ℝ)*((((P.F 5 0 0)*(P.F 5 0 0))+((P.F 6 0 0)*(P.F 6 0 0)))+((P.F 7 0 0)*(P.F 7 0 0)))))-((160:ℝ)*(((P.n0:ℝ)*(par (P.o+0):ℝ))+((P.n1:ℝ)*(par (P.o+1):ℝ)))))-(hy0 P)) m57 r57 := h44.sub hhy0
  have h58 : Bl ((P.F 1 0 0)-(dd (P.o/8):ℝ)) m58 r58 := h3.sub (Bl.c (dd (P.o/8)))
  have h59 : Bl ((P.z-(1.66:ℝ))*(P.z-(1.66:ℝ))) m59 r59 := h22.mul h22
  have h60 : Bl ((P.r*P.r)+((P.z-(1.66:ℝ))*(P.z-(1.66:ℝ)))) m60 r60 := h1.add h59
  have h61 : Bl (ism 0.000244 ((P.r*P.r)+((P.z-(1.66:ℝ))*(P.z-(1.66:ℝ))))) m61 r61 := h60.is 0.000244 (by norm_num)
  have h62 : Bl ((1:ℝ)-(P.n1:ℝ)) m62 r62 := (Bl.c (1)).sub (Bl.c (P.n1))
  have h63 : Bl ((ism 0.000244 ((P.r*P.r)+((P.z-(1.66:ℝ))*(P.z-(1.66:ℝ)))))*(ism 0.000244 ((P.r*P.r)+((P.z-(1.66:ℝ))*(P.z-(1.66:ℝ)))))) m63 r63 := h61.mul h61
  have h64 : Bl (((P.F 1 0 0)-(dd (P.o/8):ℝ))*(P.z-(1.66:ℝ))) m64 r64 := h58.mul h22
  have h65 : Bl (((P.F 0 0 0)*(P.r*P.r))+(((P.F 1 0 0)-(dd (P.o/8):ℝ))*(P.z-(1.66:ℝ)))) m65 r65 := h50.add h64
  have h66 : Bl (((ism 0.000244 ((P.r*P.r)+((P.z-(1.66:ℝ))*(P.z-(1.66:ℝ)))))*(ism 0.000244 ((P.r*P.r)+((P.z-(1.66:ℝ))*(P.z-(1.66:ℝ))))))*(((P.F 0 0 0)*(P.r*P.r))+(((P.F 1 0 0)-(dd (P.o/8):ℝ))*(P.z-(1.66:ℝ))))) m66 r66 := h63.mul h65
  have h67 : Bl ((P.F 2 0 0)+(((ism 0.000244 ((P.r*P.r)+((P.z-(1.66:ℝ))*(P.z-(1.66:ℝ)))))*(ism 0.000244 ((P.r*P.r)+((P.z-(1.66:ℝ))*(P.z-(1.66:ℝ))))))*(((P.F 0 0 0)*(P.r*P.r))+(((P.F 1 0 0)-(dd (P.o/8):ℝ))*(P.z-(1.66:ℝ)))))) m67 r67 := h4.add h66
  have h68 : Bl ((ism 0.000244 ((P.r*P.r)+((P.z-(1.66:ℝ))*(P.z-(1.66:ℝ)))))*((P.F 2 0 0)+(((ism 0.000244 ((P.r*P.r)+((P.z-(1.66:ℝ))*(P.z-(1.66:ℝ)))))*(ism 0.000244 ((P.r*P.r)+((P.z-(1.66:ℝ))*(P.z-(1.66:ℝ))))))*(((P.F 0 0 0)*(P.r*P.r))+(((P.F 1 0 0)-(dd (P.o/8):ℝ))*(P.z-(1.66:ℝ))))))) m68 r68 := h61.mul h67
  have h69 : Bl (((1:ℝ)-(P.n1:ℝ))*((ism 0.000244 ((P.r*P.r)+((P.z-(1.66:ℝ))*(P.z-(1.66:ℝ)))))*((P.F 2 0 0)+(((ism 0.000244 ((P.r*P.r)+((P.z-(1.66:ℝ))*(P.z-(1.66:ℝ)))))*(ism 0.000244 ((P.r*P.r)+((P.z-(1.66:ℝ))*(P.z-(1.66:ℝ))))))*(((P.F 0 0 0)*(P.r*P.r))+(((P.F 1 0 0)-(dd (P.o/8):ℝ))*(P.z-(1.66:ℝ)))))))) m69 r69 := h62.mul h68
  have hhy1 : Bl (hy1 P) m69 r69 := h69
  have h70 : Bl (((((((((2:ℝ)*((P.F 3 0 0)+((P.r*P.r)*(P.F 3 1 0))))+(P.F 4 0 1))+(par (P.o+5):ℝ))+((par (P.o+4):ℝ)*(P.F 5 0 0)))-((0.5:ℝ)*((((P.F 5 0 0)*(P.F 5 0 0))+((P.F 6 0 0)*(P.F 6 0 0)))+((P.F 7 0 0)*(P.F 7 0 0)))))-((160:ℝ)*(((P.n0:ℝ)*(par (P.o+0):ℝ))+((P.n1:ℝ)*(par (P.o+1):ℝ)))))-(hy0 P))-(hy1 P)) m70 r70 := h57.sub hhy1
  have h71 : Bl (P.z-(0.585:ℝ)) m71 r71 := hz.sub (Bl.c (0.585))
  have h72 : Bl (P.r-(3.734:ℝ)) m72 r72 := hr.sub (Bl.c (3.734))
  have h73 : Bl (P.r+(3.734:ℝ)) m73 r73 := hr.add (Bl.c (3.734))
  have h74 : Bl ((P.r-(3.734:ℝ))*(P.r-(3.734:ℝ))) m74 r74 := h72.mul h72
  have h75 : Bl ((P.z-(0.585:ℝ))*(P.z-(0.585:ℝ))) m75 r75 := h71.mul h71
  have h76 : Bl (((P.r-(3.734:ℝ))*(P.r-(3.734:ℝ)))+((P.z-(0.585:ℝ))*(P.z-(0.585:ℝ)))) m76 r76 := h74.add h75
  have h77 : Bl (ism 0.001 (((P.r-(3.734:ℝ))*(P.r-(3.734:ℝ)))+((P.z-(0.585:ℝ))*(P.z-(0.585:ℝ))))) m77 r77 := h76.is 0.001 (by norm_num)
  have h78 : Bl ((ism 0.001 (((P.r-(3.734:ℝ))*(P.r-(3.734:ℝ)))+((P.z-(0.585:ℝ))*(P.z-(0.585:ℝ)))))*(ism 0.001 (((P.r-(3.734:ℝ))*(P.r-(3.734:ℝ)))+((P.z-(0.585:ℝ))*(P.z-(0.585:ℝ)))))) m78 r78 := h77.mul h77
  have h79 : Bl (P.r*(P.r-(3.734:ℝ))) m79 r79 := hr.mul h72
  have h80 : Bl ((P.F 0 0 0)*(P.r*(P.r-(3.734:ℝ)))) m80 r80 := h2.mul h79
  have h81 : Bl ((P.F 1 0 0)*(P.z-(0.585:ℝ))) m81 r81 := h3.mul h71
  have h82 : Bl (((P.F 0 0 0)*(P.r*(P.r-(3.734:ℝ))))+((P.F 1 0 0)*(P.z-(0.585:ℝ)))) m82 r82 := h80.add h81
  have h83 : Bl (((ism 0.001 (((P.r-(3.734:ℝ))*(P.r-(3.734:ℝ)))+((P.z-(0.585:ℝ))*(P.z-(0.585:ℝ)))))*(ism 0.001 (((P.r-(3.734:ℝ))*(P.r-(3.734:ℝ)))+((P.z-(0.585:ℝ))*(P.z-(0.585:ℝ))))))*(((P.F 0 0 0)*(P.r*(P.r-(3.734:ℝ))))+((P.F 1 0 0)*(P.z-(0.585:ℝ))))) m83 r83 := h78.mul h82
  have h84 : Bl ((P.F 2 0 0)+(((ism 0.001 (((P.r-(3.734:ℝ))*(P.r-(3.734:ℝ)))+((P.z-(0.585:ℝ))*(P.z-(0.585:ℝ)))))*(ism 0.001 (((P.r-(3.734:ℝ))*(P.r-(3.734:ℝ)))+((P.z-(0.585:ℝ))*(P.z-(0.585:ℝ))))))*(((P.F 0 0 0)*(P.r*(P.r-(3.734:ℝ))))+((P.F 1 0 0)*(P.z-(0.585:ℝ)))))) m84 r84 := h4.add h83
  have h85 : Bl ((P.r+(3.734:ℝ))*(P.r+(3.734:ℝ))) m85 r85 := h73.mul h73
  have h86 : Bl (((P.r+(3.734:ℝ))*(P.r+(3.734:ℝ)))+((P.z-(0.585:ℝ))*(P.z-(0.585:ℝ)))) m86 r86 := h85.add h75
  have h87 : Bl (ism 0.001 (((P.r+(3.734:ℝ))*(P.r+(3.734:ℝ)))+((P.z-(0.585:ℝ))*(P.z-(0.585:ℝ))))) m87 r87 := h86.is 0.001 (by norm_num)
  have h88 : Bl ((ism 0.001 (((P.r+(3.734:ℝ))*(P.r+(3.734:ℝ)))+((P.z-(0.585:ℝ))*(P.z-(0.585:ℝ)))))*(ism 0.001 (((P.r+(3.734:ℝ))*(P.r+(3.734:ℝ)))+((P.z-(0.585:ℝ))*(P.z-(0.585:ℝ)))))) m88 r88 := h87.mul h87
  have h89 : Bl (P.r*(P.r+(3.734:ℝ))) m89 r89 := hr.mul h73
  have h90 : Bl ((P.F 0 0 0)*(P.r*(P.r+(3.734:ℝ)))) m90 r90 := h2.mul h89
  have h91 : Bl (((P.F 0 0 0)*(P.r*(P.r+(3.734:ℝ))))+((P.F 1 0 0)*(P.z-(0.585:ℝ)))) m91 r91 := h90.add h81
  have h92 : Bl (((ism 0.001 (((P.r+(3.734:ℝ))*(P.r+(3.734:ℝ)))+((P.z-(0.585:ℝ))*(P.z-(0.585:ℝ)))))*(ism 0.001 (((P.r+(3.734:ℝ))*(P.r+(3.734:ℝ)))+((P.z-(0.585:ℝ))*(P.z-(0.585:ℝ))))))*(((P.F 0 0 0)*(P.r*(P.r+(3.734:ℝ))))+((P.F 1 0 0)*(P.z-(0.585:ℝ))))) m92 r92 := h88.mul h91
  have h93 : Bl ((P.F 2 0 0)+(((ism 0.001 (((P.r+(3.734:ℝ))*(P.r+(3.734:ℝ)))+((P.z-(0.585:ℝ))*(P.z-(0.585:ℝ)))))*(ism 0.001 (((P.r+(3.734:ℝ))*(P.r+(3.734:ℝ)))+((P.z-(0.585:ℝ))*(P.z-(0.585:ℝ))))))*(((P.F 0 0 0)*(P.r*(P.r+(3.734:ℝ))))+((P.F 1 0 0)*(P.z-(0.585:ℝ)))))) m93 r93 := h4.add h92
  have h94 : Bl (max ((P.F 2 0 0)+(((ism 0.001 (((P.r-(3.734:ℝ))*(P.r-(3.734:ℝ)))+((P.z-(0.585:ℝ))*(P.z-(0.585:ℝ)))))*(ism 0.001 (((P.r-(3.734:ℝ))*(P.r-(3.734:ℝ)))+((P.z-(0.585:ℝ))*(P.z-(0.585:ℝ))))))*(((P.F 0 0 0)*(P.r*(P.r-(3.734:ℝ))))+((P.F 1 0 0)*(P.z-(0.585:ℝ)))))) ((P.F 2 0 0)+(((ism 0.001 (((P.r+(3.734:ℝ))*(P.r+(3.734:ℝ)))+((P.z-(0.585:ℝ))*(P.z-(0.585:ℝ)))))*(ism 0.001 (((P.r+(3.734:ℝ))*(P.r+(3.734:ℝ)))+((P.z-(0.585:ℝ))*(P.z-(0.585:ℝ))))))*(((P.F 0 0 0)*(P.r*(P.r+(3.734:ℝ))))+((P.F 1 0 0)*(P.z-(0.585:ℝ))))))) m94 r94 := h84.mx h93
  have h95 : Bl ((ism 0.001 (((P.r-(3.734:ℝ))*(P.r-(3.734:ℝ)))+((P.z-(0.585:ℝ))*(P.z-(0.585:ℝ)))))*(max ((P.F 2 0 0)+(((ism 0.001 (((P.r-(3.734:ℝ))*(P.r-(3.734:ℝ)))+((P.z-(0.585:ℝ))*(P.z-(0.585:ℝ)))))*(ism 0.001 (((P.r-(3.734:ℝ))*(P.r-(3.734:ℝ)))+((P.z-(0.585:ℝ))*(P.z-(0.585:ℝ))))))*(((P.F 0 0 0)*(P.r*(P.r-(3.734:ℝ))))+((P.F 1 0 0)*(P.z-(0.585:ℝ)))))) ((P.F 2 0 0)+(((ism 0.001 (((P.r+(3.734:ℝ))*(P.r+(3.734:ℝ)))+((P.z-(0.585:ℝ))*(P.z-(0.585:ℝ)))))*(ism 0.001 (((P.r+(3.734:ℝ))*(P.r+(3.734:ℝ)))+((P.z-(0.585:ℝ))*(P.z-(0.585:ℝ))))))*(((P.F 0 0 0)*(P.r*(P.r+(3.734:ℝ))))+((P.F 1 0 0)*(P.z-(0.585:ℝ)))))))) m95 r95 := h77.mul h94
  have h96 : Bl ((ism 0.001 (((P.r+(3.734:ℝ))*(P.r+(3.734:ℝ)))+((P.z-(0.585:ℝ))*(P.z-(0.585:ℝ)))))*(max ((P.F 2 0 0)+(((ism 0.001 (((P.r-(3.734:ℝ))*(P.r-(3.734:ℝ)))+((P.z-(0.585:ℝ))*(P.z-(0.585:ℝ)))))*(ism 0.001 (((P.r-(3.734:ℝ))*(P.r-(3.734:ℝ)))+((P.z-(0.585:ℝ))*(P.z-(0.585:ℝ))))))*(((P.F 0 0 0)*(P.r*(P.r-(3.734:ℝ))))+((P.F 1 0 0)*(P.z-(0.585:ℝ)))))) ((P.F 2 0 0)+(((ism 0.001 (((P.r+(3.734:ℝ))*(P.r+(3.734:ℝ)))+((P.z-(0.585:ℝ))*(P.z-(0.585:ℝ)))))*(ism 0.001 (((P.r+(3.734:ℝ))*(P.r+(3.734:ℝ)))+((P.z-(0.585:ℝ))*(P.z-(0.585:ℝ))))))*(((P.F 0 0 0)*(P.r*(P.r+(3.734:ℝ))))+((P.F 1 0 0)*(P.z-(0.585:ℝ)))))))) m96 r96 := h87.mul h94
  have h97 : Bl (max ((ism 0.001 (((P.r-(3.734:ℝ))*(P.r-(3.734:ℝ)))+((P.z-(0.585:ℝ))*(P.z-(0.585:ℝ)))))*(max ((P.F 2 0 0)+(((ism 0.001 (((P.r-(3.734:ℝ))*(P.r-(3.734:ℝ)))+((P.z-(0.585:ℝ))*(P.z-(0.585:ℝ)))))*(ism 0.001 (((P.r-(3.734:ℝ))*(P.r-(3.734:ℝ)))+((P.z-(0.585:ℝ))*(P.z-(0.585:ℝ))))))*(((P.F 0 0 0)*(P.r*(P.r-(3.734:ℝ))))+((P.F 1 0 0)*(P.z-(0.585:ℝ)))))) ((P.F 2 0 0)+(((ism 0.001 (((P.r+(3.734:ℝ))*(P.r+(3.734:ℝ)))+((P.z-(0.585:ℝ))*(P.z-(0.585:ℝ)))))*(ism 0.001 (((P.r+(3.734:ℝ))*(P.r+(3.734:ℝ)))+((P.z-(0.585:ℝ))*(P.z-(0.585:ℝ))))))*(((P.F 0 0 0)*(P.r*(P.r+(3.734:ℝ))))+((P.F 1 0 0)*(P.z-(0.585:ℝ)))))))) ((ism 0.001 (((P.r+(3.734:ℝ))*(P.r+(3.734:ℝ)))+((P.z-(0.585:ℝ))*(P.z-(0.585:ℝ)))))*(max ((P.F 2 0 0)+(((ism 0.001 (((P.r-(3.734:ℝ))*(P.r-(3.734:ℝ)))+((P.z-(0.585:ℝ))*(P.z-(0.585:ℝ)))))*(ism 0.001 (((P.r-(3.734:ℝ))*(P.r-(3.734:ℝ)))+((P.z-(0.585:ℝ))*(P.z-(0.585:ℝ))))))*(((P.F 0 0 0)*(P.r*(P.r-(3.734:ℝ))))+((P.F 1 0 0)*(P.z-(0.585:ℝ)))))) ((P.F 2 0 0)+(((ism 0.001 (((P.r+(3.734:ℝ))*(P.r+(3.734:ℝ)))+((P.z-(0.585:ℝ))*(P.z-(0.585:ℝ)))))*(ism 0.001 (((P.r+(3.734:ℝ))*(P.r+(3.734:ℝ)))+((P.z-(0.585:ℝ))*(P.z-(0.585:ℝ))))))*(((P.F 0 0 0)*(P.r*(P.r+(3.734:ℝ))))+((P.F 1 0 0)*(P.z-(0.585:ℝ))))))))) m97 r97 := h95.mx h96
  have hex0 : Bl (ex0 P) m97 r97 := h97
  have h98 : Bl ((3:ℝ)*(ex0 P)) m98 r98 := hex0.cm (3:ℝ)
  have h99 : Bl ((((((((((2:ℝ)*((P.F 3 0 0)+((P.r*P.r)*(P.F 3 1 0))))+(P.F 4 0 1))+(par (P.o+5):ℝ))+((par (P.o+4):ℝ)*(P.F 5 0 0)))-((0.5:ℝ)*((((P.F 5 0 0)*(P.F 5 0 0))+((P.F 6 0 0)*(P.F 6 0 0)))+((P.F 7 0 0)*(P.F 7 0 0)))))-((160:ℝ)*(((P.n0:ℝ)*(par (P.o+0):ℝ))+((P.n1:ℝ)*(par (P.o+1):ℝ)))))-(hy0 P))-(hy1 P))-((3:ℝ)*(ex0 P))) m99 r99 := h70.sub h98
  have h100 : Bl (P.z+(3.251:ℝ)) m100 r100 := hz.add (Bl.c (3.251))
  have h101 : Bl (P.r-(6.793:ℝ)) m101 r101 := hr.sub (Bl.c (6.793))
  have h102 : Bl (P.r+(6.793:ℝ)) m102 r102 := hr.add (Bl.c (6.793))
  have h103 : Bl ((P.r-(6.793:ℝ))*(P.r-(6.793:ℝ))) m103 r103 := h101.mul h101
  have h104 : Bl ((P.z+(3.251:ℝ))*(P.z+(3.251:ℝ))) m104 r104 := h100.mul h100
  have h105 : Bl (((P.r-(6.793:ℝ))*(P.r-(6.793:ℝ)))+((P.z+(3.251:ℝ))*(P.z+(3.251:ℝ)))) m105 r105 := h103.add h104
  have h106 : Bl (ism 0.001 (((P.r-(6.793:ℝ))*(P.r-(6.793:ℝ)))+((P.z+(3.251:ℝ))*(P.z+(3.251:ℝ))))) m106 r106 := h105.is 0.001 (by norm_num)
  have h107 : Bl ((ism 0.001 (((P.r-(6.793:ℝ))*(P.r-(6.793:ℝ)))+((P.z+(3.251:ℝ))*(P.z+(3.251:ℝ)))))*(ism 0.001 (((P.r-(6.793:ℝ))*(P.r-(6.793:ℝ)))+((P.z+(3.251:ℝ))*(P.z+(3.251:ℝ)))))) m107 r107 := h106.mul h106
  have h108 : Bl (P.r*(P.r-(6.793:ℝ))) m108 r108 := hr.mul h101
  have h109 : Bl ((P.F 0 0 0)*(P.r*(P.r-(6.793:ℝ)))) m109 r109 := h2.mul h108
  have h110 : Bl ((P.F 1 0 0)*(P.z+(3.251:ℝ))) m110 r110 := h3.mul h100
  have h111 : Bl (((P.F 0 0 0)*(P.r*(P.r-(6.793:ℝ))))+((P.F 1 0 0)*(P.z+(3.251:ℝ)))) m111 r111 := h109.add h110
  have h112 : Bl (((ism 0.001 (((P.r-(6.793:ℝ))*(P.r-(6.793:ℝ)))+((P.z+(3.251:ℝ))*(P.z+(3.251:ℝ)))))*(ism 0.001 (((P.r-(6.793:ℝ))*(P.r-(6.793:ℝ)))+((P.z+(3.251:ℝ))*(P.z+(3.251:ℝ))))))*(((P.F 0 0 0)*(P.r*(P.r-(6.793:ℝ))))+((P.F 1 0 0)*(P.z+(3.251:ℝ))))) m112 r112 := h107.mul h111
  have h113 : Bl ((P.F 2 0 0)+(((ism 0.001 (((P.r-(6.793:ℝ))*(P.r-(6.793:ℝ)))+((P.z+(3.251:ℝ))*(P.z+(3.251:ℝ)))))*(ism 0.001 (((P.r-(6.793:ℝ))*(P.r-(6.793:ℝ)))+((P.z+(3.251:ℝ))*(P.z+(3.251:ℝ))))))*(((P.F 0 0 0)*(P.r*(P.r-(6.793:ℝ))))+((P.F 1 0 0)*(P.z+(3.251:ℝ)))))) m113 r113 := h4.add h112
  have h114 : Bl ((P.r+(6.793:ℝ))*(P.r+(6.793:ℝ))) m114 r114 := h102.mul h102
  have h115 : Bl (((P.r+(6.793:ℝ))*(P.r+(6.793:ℝ)))+((P.z+(3.251:ℝ))*(P.z+(3.251:ℝ)))) m115 r115 := h114.add h104
  have h116 : Bl (ism 0.001 (((P.r+(6.793:ℝ))*(P.r+(6.793:ℝ)))+((P.z+(3.251:ℝ))*(P.z+(3.251:ℝ))))) m116 r116 := h115.is 0.001 (by norm_num)
  have h117 : Bl ((ism 0.001 (((P.r+(6.793:ℝ))*(P.r+(6.793:ℝ)))+((P.z+(3.251:ℝ))*(P.z+(3.251:ℝ)))))*(ism 0.001 (((P.r+(6.793:ℝ))*(P.r+(6.793:ℝ)))+((P.z+(3.251:ℝ))*(P.z+(3.251:ℝ)))))) m117 r117 := h116.mul h116
  have h118 : Bl (P.r*(P.r+(6.793:ℝ))) m118 r118 := hr.mul h102
  have h119 : Bl ((P.F 0 0 0)*(P.r*(P.r+(6.793:ℝ)))) m119 r119 := h2.mul h118
  have h120 : Bl (((P.F 0 0 0)*(P.r*(P.r+(6.793:ℝ))))+((P.F 1 0 0)*(P.z+(3.251:ℝ)))) m120 r120 := h119.add h110
  have h121 : Bl (((ism 0.001 (((P.r+(6.793:ℝ))*(P.r+(6.793:ℝ)))+((P.z+(3.251:ℝ))*(P.z+(3.251:ℝ)))))*(ism 0.001 (((P.r+(6.793:ℝ))*(P.r+(6.793:ℝ)))+((P.z+(3.251:ℝ))*(P.z+(3.251:ℝ))))))*(((P.F 0 0 0)*(P.r*(P.r+(6.793:ℝ))))+((P.F 1 0 0)*(P.z+(3.251:ℝ))))) m121 r121 := h117.mul h120
  have h122 : Bl ((P.F 2 0 0)+(((ism 0.001 (((P.r+(6.793:ℝ))*(P.r+(6.793:ℝ)))+((P.z+(3.251:ℝ))*(P.z+(3.251:ℝ)))))*(ism 0.001 (((P.r+(6.793:ℝ))*(P.r+(6.793:ℝ)))+((P.z+(3.251:ℝ))*(P.z+(3.251:ℝ))))))*(((P.F 0 0 0)*(P.r*(P.r+(6.793:ℝ))))+((P.F 1 0 0)*(P.z+(3.251:ℝ)))))) m122 r122 := h4.add h121
  have h123 : Bl (max ((P.F 2 0 0)+(((ism 0.001 (((P.r-(6.793:ℝ))*(P.r-(6.793:ℝ)))+((P.z+(3.251:ℝ))*(P.z+(3.251:ℝ)))))*(ism 0.001 (((P.r-(6.793:ℝ))*(P.r-(6.793:ℝ)))+((P.z+(3.251:ℝ))*(P.z+(3.251:ℝ))))))*(((P.F 0 0 0)*(P.r*(P.r-(6.793:ℝ))))+((P.F 1 0 0)*(P.z+(3.251:ℝ)))))) ((P.F 2 0 0)+(((ism 0.001 (((P.r+(6.793:ℝ))*(P.r+(6.793:ℝ)))+((P.z+(3.251:ℝ))*(P.z+(3.251:ℝ)))))*(ism 0.001 (((P.r+(6.793:ℝ))*(P.r+(6.793:ℝ)))+((P.z+(3.251:ℝ))*(P.z+(3.251:ℝ))))))*(((P.F 0 0 0)*(P.r*(P.r+(6.793:ℝ))))+((P.F 1 0 0)*(P.z+(3.251:ℝ))))))) m123 r123 := h113.mx h122
  have h124 : Bl ((ism 0.001 (((P.r-(6.793:ℝ))*(P.r-(6.793:ℝ)))+((P.z+(3.251:ℝ))*(P.z+(3.251:ℝ)))))*(max ((P.F 2 0 0)+(((ism 0.001 (((P.r-(6.793:ℝ))*(P.r-(6.793:ℝ)))+((P.z+(3.251:ℝ))*(P.z+(3.251:ℝ)))))*(ism 0.001 (((P.r-(6.793:ℝ))*(P.r-(6.793:ℝ)))+((P.z+(3.251:ℝ))*(P.z+(3.251:ℝ))))))*(((P.F 0 0 0)*(P.r*(P.r-(6.793:ℝ))))+((P.F 1 0 0)*(P.z+(3.251:ℝ)))))) ((P.F 2 0 0)+(((ism 0.001 (((P.r+(6.793:ℝ))*(P.r+(6.793:ℝ)))+((P.z+(3.251:ℝ))*(P.z+(3.251:ℝ)))))*(ism 0.001 (((P.r+(6.793:ℝ))*(P.r+(6.793:ℝ)))+((P.z+(3.251:ℝ))*(P.z+(3.251:ℝ))))))*(((P.F 0 0 0)*(P.r*(P.r+(6.793:ℝ))))+((P.F 1 0 0)*(P.z+(3.251:ℝ)))))))) m124 r124 := h106.mul h123
  have h125 : Bl ((ism 0.001 (((P.r+(6.793:ℝ))*(P.r+(6.793:ℝ)))+((P.z+(3.251:ℝ))*(P.z+(3.251:ℝ)))))*(max ((P.F 2 0 0)+(((ism 0.001 (((P.r-(6.793:ℝ))*(P.r-(6.793:ℝ)))+((P.z+(3.251:ℝ))*(P.z+(3.251:ℝ)))))*(ism 0.001 (((P.r-(6.793:ℝ))*(P.r-(6.793:ℝ)))+((P.z+(3.251:ℝ))*(P.z+(3.251:ℝ))))))*(((P.F 0 0 0)*(P.r*(P.r-(6.793:ℝ))))+((P.F 1 0 0)*(P.z+(3.251:ℝ)))))) ((P.F 2 0 0)+(((ism 0.001 (((P.r+(6.793:ℝ))*(P.r+(6.793:ℝ)))+((P.z+(3.251:ℝ))*(P.z+(3.251:ℝ)))))*(ism 0.001 (((P.r+(6.793:ℝ))*(P.r+(6.793:ℝ)))+((P.z+(3.251:ℝ))*(P.z+(3.251:ℝ))))))*(((P.F 0 0 0)*(P.r*(P.r+(6.793:ℝ))))+((P.F 1 0 0)*(P.z+(3.251:ℝ)))))))) m125 r125 := h116.mul h123
  have h126 : Bl (max ((ism 0.001 (((P.r-(6.793:ℝ))*(P.r-(6.793:ℝ)))+((P.z+(3.251:ℝ))*(P.z+(3.251:ℝ)))))*(max ((P.F 2 0 0)+(((ism 0.001 (((P.r-(6.793:ℝ))*(P.r-(6.793:ℝ)))+((P.z+(3.251:ℝ))*(P.z+(3.251:ℝ)))))*(ism 0.001 (((P.r-(6.793:ℝ))*(P.r-(6.793:ℝ)))+((P.z+(3.251:ℝ))*(P.z+(3.251:ℝ))))))*(((P.F 0 0 0)*(P.r*(P.r-(6.793:ℝ))))+((P.F 1 0 0)*(P.z+(3.251:ℝ)))))) ((P.F 2 0 0)+(((ism 0.001 (((P.r+(6.793:ℝ))*(P.r+(6.793:ℝ)))+((P.z+(3.251:ℝ))*(P.z+(3.251:ℝ)))))*(ism 0.001 (((P.r+(6.793:ℝ))*(P.r+(6.793:ℝ)))+((P.z+(3.251:ℝ))*(P.z+(3.251:ℝ))))))*(((P.F 0 0 0)*(P.r*(P.r+(6.793:ℝ))))+((P.F 1 0 0)*(P.z+(3.251:ℝ)))))))) ((ism 0.001 (((P.r+(6.793:ℝ))*(P.r+(6.793:ℝ)))+((P.z+(3.251:ℝ))*(P.z+(3.251:ℝ)))))*(max ((P.F 2 0 0)+(((ism 0.001 (((P.r-(6.793:ℝ))*(P.r-(6.793:ℝ)))+((P.z+(3.251:ℝ))*(P.z+(3.251:ℝ)))))*(ism 0.001 (((P.r-(6.793:ℝ))*(P.r-(6.793:ℝ)))+((P.z+(3.251:ℝ))*(P.z+(3.251:ℝ))))))*(((P.F 0 0 0)*(P.r*(P.r-(6.793:ℝ))))+((P.F 1 0 0)*(P.z+(3.251:ℝ)))))) ((P.F 2 0 0)+(((ism 0.001 (((P.r+(6.793:ℝ))*(P.r+(6.793:ℝ)))+((P.z+(3.251:ℝ))*(P.z+(3.251:ℝ)))))*(ism 0.001 (((P.r+(6.793:ℝ))*(P.r+(6.793:ℝ)))+((P.z+(3.251:ℝ))*(P.z+(3.251:ℝ))))))*(((P.F 0 0 0)*(P.r*(P.r+(6.793:ℝ))))+((P.F 1 0 0)*(P.z+(3.251:ℝ))))))))) m126 r126 := h124.mx h125
  have hex1 : Bl (ex1 P) m126 r126 := h126
  have h127 : Bl ((4:ℝ)*(ex1 P)) m127 r127 := hex1.cm (4:ℝ)
  have h128 : Bl (((((((((((2:ℝ)*((P.F 3 0 0)+((P.r*P.r)*(P.F 3 1 0))))+(P.F 4 0 1))+(par (P.o+5):ℝ))+((par (P.o+4):ℝ)*(P.F 5 0 0)))-((0.5:ℝ)*((((P.F 5 0 0)*(P.F 5 0 0))+((P.F 6 0 0)*(P.F 6 0 0)))+((P.F 7 0 0)*(P.F 7 0 0)))))-((160:ℝ)*(((P.n0:ℝ)*(par (P.o+0):ℝ))+((P.n1:ℝ)*(par (P.o+1):ℝ)))))-(hy0 P))-(hy1 P))-((3:ℝ)*(ex0 P)))-((4:ℝ)*(ex1 P))) m128 r128 := h99.sub h127
  have hUU : Bl (UU P) m128 r128 := h128
  have h129 : Bl ((2:ℝ)*(P.F 0 1 0)) m129 r129 := h5.cm (2:ℝ)
  have h130 : Bl (P.F 0 2 0) m130 r130 := H 0 2 0
  have h131 : Bl ((P.r*P.r)*(P.F 0 2 0)) m131 r131 := h1.mul h130
  have h132 : Bl (((2:ℝ)*(P.F 0 1 0))+((P.r*P.r)*(P.F 0 2 0))) m132 r132 := h129.add h131
  have h133 : Bl (P.F 1 1 1) m133 r133 := H 1 1 1
  have h134 : Bl (P.F 2 1 0) m134 r134 := H 2 1 0
  have h135 : Bl ((P.F 1 1 1)+(P.F 2 1 0)) m135 r135 := h133.add h134
  have h136 : Bl ((0.5:ℝ)*((P.F 1 1 1)+(P.F 2 1 0))) m136 r136 := h135.cm (0.5:ℝ)
  have h137 : Bl ((((2:ℝ)*(P.F 0 1 0))+((P.r*P.r)*(P.F 0 2 0)))+((0.5:ℝ)*((P.F 1 1 1)+(P.F 2 1 0)))) m137 r137 := h132.add h136
  have h138 : Bl (((((2:ℝ)*(P.F 0 1 0))+((P.r*P.r)*(P.F 0 2 0)))+((0.5:ℝ)*((P.F 1 1 1)+(P.F 2 1 0))))+(P.F 3 0 0)) m138 r138 := h137.add h23
  have h139 : Bl (P.r*(((((2:ℝ)*(P.F 0 1 0))+((P.r*P.r)*(P.F 0 2 0)))+((0.5:ℝ)*((P.F 1 1 1)+(P.F 2 1 0))))+(P.F 3 0 0))) m139 r139 := hr.mul h138
  have hg1 : Bl (g1 P) m139 r139 := h139
  have h140 : Bl (P.F 0 1 1) m140 r140 := H 0 1 1
  have h141 : Bl ((P.r*P.r)*(P.F 0 1 1)) m141 r141 := h1.mul h140
  have h142 : Bl ((P.F 0 0 1)+((P.r*P.r)*(P.F 0 1 1))) m142 r142 := h9.add h141
  have h143 : Bl (P.F 1 0 2) m143 r143 := H 1 0 2
  have h144 : Bl (P.F 2 0 1) m144 r144 := H 2 0 1
  have h145 : Bl ((P.F 1 0 2)+(P.F 2 0 1)) m145 r145 := h143.add h144
  have h146 : Bl ((0.5:ℝ)*((P.F 1 0 2)+(P.F 2 0 1))) m146 r146 := h145.cm (0.5:ℝ)
  have h147 : Bl (((P.F 0 0 1)+((P.r*P.r)*(P.F 0 1 1)))+((0.5:ℝ)*((P.F 1 0 2)+(P.F 2 0 1)))) m147 r147 := h142.add h146
  have h148 : Bl ((0.5:ℝ)*(((P.F 0 0 1)+((P.r*P.r)*(P.F 0 1 1)))+((0.5:ℝ)*((P.F 1 0 2)+(P.F 2 0 1))))) m148 r148 := h147.cm (0.5:ℝ)
  have h149 : Bl (P.F 4 0 0) m149 r149 := H 4 0 0
  have h150 : Bl (((0.5:ℝ)*(((P.F 0 0 1)+((P.r*P.r)*(P.F 0 1 1)))+((0.5:ℝ)*((P.F 1 0 2)+(P.F 2 0 1)))))+(P.F 4 0 0)) m150 r150 := h148.add h149
  have hg2 : Bl (g2 P) m150 r150 := h150
  have h151 : Bl ((s11 P)+(kk P)) m151 r151 := hs11.add hkk
  have h152 : Bl (ism 0.0000001 ((s11 P)+(kk P))) m152 r152 := h151.is 0.0000001 (by norm_num)
  have h153 : Bl ((ism 0.0000001 ((s11 P)+(kk P)))*(ism 0.0000001 ((s11 P)+(kk P)))) m153 r153 := h152.mul h152
  have h154 : Bl ((P.F 1 0 1)+(kk P)) m154 r154 := h14.add hkk
  have h155 : Bl ((s12 P)*(s12 P)) m155 r155 := hs12.mul hs12
  have h156 : Bl (((ism 0.0000001 ((s11 P)+(kk P)))*(ism 0.0000001 ((s11 P)+(kk P))))*((s12 P)*(s12 P))) m156 r156 := h153.mul h155
  have h157 : Bl (((P.F 1 0 1)+(kk P))-(((ism 0.0000001 ((s11 P)+(kk P)))*(ism 0.0000001 ((s11 P)+(kk P))))*((s12 P)*(s12 P)))) m157 r157 := h154.sub h156
  have ha2 : Bl (a2 P) m157 r157 := h157
  have h158 : Bl ((g1 P)*(g1 P)) m158 r158 := hg1.mul hg1
  have h159 : Bl (((ism 0.0000001 ((s11 P)+(kk P)))*(ism 0.0000001 ((s11 P)+(kk P))))*((g1 P)*(g1 P))) m159 r159 := h153.mul h158
  have h160 : Bl ((UU P)-(((ism 0.0000001 ((s11 P)+(kk P)))*(ism 0.0000001 ((s11 P)+(kk P))))*((g1 P)*(g1 P)))) m160 r160 := hUU.sub h159
  have h161 : Bl (ism 0.0000001 (a2 P)) m161 r161 := ha2.is 0.0000001 (by norm_num)
  have h162 : Bl ((ism 0.0000001 (a2 P))*(ism 0.0000001 (a2 P))) m162 r162 := h161.mul h161
  have h163 : Bl (((ism 0.0000001 ((s11 P)+(kk P)))*(ism 0.0000001 ((s11 P)+(kk P))))*(s12 P)) m163 r163 := h153.mul hs12
  have h164 : Bl ((((ism 0.0000001 ((s11 P)+(kk P)))*(ism 0.0000001 ((s11 P)+(kk P))))*(s12 P))*(g1 P)) m164 r164 := h163.mul hg1
  have h165 : Bl ((g2 P)-((((ism 0.0000001 ((s11 P)+(kk P)))*(ism 0.0000001 ((s11 P)+(kk P))))*(s12 P))*(g1 P))) m165 r165 := hg2.sub h164
  have h166 : Bl (((g2 P)-((((ism 0.0000001 ((s11 P)+(kk P)))*(ism 0.0000001 ((s11 P)+(kk P))))*(s12 P))*(g1 P)))*((g2 P)-((((ism 0.0000001 ((s11 P)+(kk P)))*(ism 0.0000001 ((s11 P)+(kk P))))*(s12 P))*(g1 P)))) m166 r166 := h165.mul h165
  have h167 : Bl (((ism 0.0000001 (a2 P))*(ism 0.0000001 (a2 P)))*(((g2 P)-((((ism 0.0000001 ((s11 P)+(kk P)))*(ism 0.0000001 ((s11 P)+(kk P))))*(s12 P))*(g1 P)))*((g2 P)-((((ism 0.0000001 ((s11 P)+(kk P)))*(ism 0.0000001 ((s11 P)+(kk P))))*(s12 P))*(g1 P))))) m167 r167 := h162.mul h166
  have h168 : Bl (((UU P)-(((ism 0.0000001 ((s11 P)+(kk P)))*(ism 0.0000001 ((s11 P)+(kk P))))*((g1 P)*(g1 P))))-(((ism 0.0000001 (a2 P))*(ism 0.0000001 (a2 P)))*(((g2 P)-((((ism 0.0000001 ((s11 P)+(kk P)))*(ism 0.0000001 ((s11 P)+(kk P))))*(s12 P))*(g1 P)))*((g2 P)-((((ism 0.0000001 ((s11 P)+(kk P)))*(ism 0.0000001 ((s11 P)+(kk P))))*(s12 P))*(g1 P)))))) m168 r168 := h160.sub h167
  have ha3 : Bl (a3 P) m168 r168 := h168
  have h169 : Bl (((s11 P)+(kk P))-(0.0000001:ℝ)) m169 r169 := h151.sub (Bl.c (0.0000001))
  have h170 : Bl ((a2 P)-(0.0000001:ℝ)) m170 r170 := ha2.sub (Bl.c (0.0000001))
  have h171 : Bl ((P.F 0 0 0)+(kk P)) m171 r171 := h2.add hkk
  have h172 : Bl ((P.F 2 0 0)+(0.00002:ℝ)) m172 r172 := h4.add (Bl.c (0.00002))
  have h173 : Bl ((P.F 0 0 0)+(sig (P.o/8) I J:ℝ)) m173 r173 := h2.add (Bl.c (sig (P.o/8) I J))
  have h174 : Bl ((s11 P)+(sig (P.o/8) I J:ℝ)) m174 r174 := hs11.add (Bl.c (sig (P.o/8) I J))
  have h175 : Bl ((P.F 1 0 1)+(sig (P.o/8) I J:ℝ)) m175 r175 := h14.add (Bl.c (sig (P.o/8) I J))
  have h176 : Bl (((s11 P)+(sig (P.o/8) I J:ℝ))*((P.F 1 0 1)+(sig (P.o/8) I J:ℝ))) m176 r176 := h174.mul h175
  have h177 : Bl ((((s11 P)+(sig (P.o/8) I J:ℝ))*((P.F 1 0 1)+(sig (P.o/8) I J:ℝ)))-((s12 P)*(s12 P))) m177 r177 := h176.sub h155
  have h178 : Bl ((P.lam:ℝ)-(P.F 0 0 0)) m178 r178 := (Bl.c (P.lam)).sub h2
  have h179 : Bl ((P.lam:ℝ)-(s11 P)) m179 r179 := (Bl.c (P.lam)).sub hs11
  have h180 : Bl ((P.lam:ℝ)-(P.F 1 0 1)) m180 r180 := (Bl.c (P.lam)).sub h14
  have h181 : Bl (((P.lam:ℝ)-(s11 P))*((P.lam:ℝ)-(P.F 1 0 1))) m181 r181 := h179.mul h180
  have h182 : Bl ((((P.lam:ℝ)-(s11 P))*((P.lam:ℝ)-(P.F 1 0 1)))-((s12 P)*(s12 P))) m182 r182 := h181.sub h155
  have h183 : Bl ((((P.n0:ℝ)*(par (P.o+0):ℝ))+((P.n1:ℝ)*(par (P.o+1):ℝ)))-(P.lam:ℝ)) m183 r183 := h17.sub (Bl.c (P.lam))
  have h184 : Bl (((((P.n0:ℝ)*(par (P.o+0):ℝ))+((P.n1:ℝ)*(par (P.o+1):ℝ)))-(P.lam:ℝ))-(P.F 2 0 0)) m184 r184 := h183.sub h4
  rw [lt_min_iff,lt_min_iff,lt_min_iff,lt_min_iff,lt_min_iff,lt_min_iff,lt_min_iff,lt_min_iff,lt_max_iff,lt_min_iff,lt_min_iff,lt_min_iff]
  --> ⊢ (0 < m169 - r169 ∧ 0 < m170 - r170 ∧ 0 < m168 - r168 ∧ 0 < m171 - r171 ∧ 0 < m172 - r172 ∧ 0 < m173 - r173 ∧ 0 < m174 - r174 ∧ 0 < m177 - r177) ∧ (0 < 0.5 - P.n0 - P.n1 ∨ 0 < m178 - r178 ∧ 0 < m179 - r179 ∧ 0 < m182 - r182 ∧ 0 < m184 - r184) → Ok P I J
  exact fun ⟨⟨p0,p1,p2,p3,p4,p5,p6,p7⟩,q⟩ => ⟨⟨h169.pos p0,h170.pos p1,ha3.pos p2,h171.pos p3,h172.pos p4,h173.pos p5,h174.pos p6,h177.pos p7⟩,q.imp id fun ⟨p0,p1,p2,p3⟩ => ⟨h178.pos p0,h179.pos p1,h182.pos p2,h184.pos p3⟩⟩
def Pk (T ra za rb zb : ℝ) (Fa Fb : ℕ → ℝ) (sg : ℝ) := -sg*(((ra-((T:ℝ)*rb))*(ra-((T:ℝ)*rb)))+((za-zb)*(za-zb))) ≤ ((((ra*(Fa 0))-(((T:ℝ)*rb)*(Fb 0)))*(ra-((T:ℝ)*rb)))+(((Fa 1)-(Fb 1))*(za-zb))) → max (((((Fa 5)*(Fb 5))+((Fa 6)*(Fb 6)))+((Fa 7)*(Fb 7)))-(0.0001:ℝ)) 0*√(((ra-((T:ℝ)*rb))*(ra-((T:ℝ)*rb)))+((za-zb)*(za-zb)))*(((ra-((T:ℝ)*rb))*(ra-((T:ℝ)*rb)))+((za-zb)*(za-zb))) ≤ (((Fa 2)+(Fb 2))+(0.00004:ℝ))*(((ra-((T:ℝ)*rb))*(ra-((T:ℝ)*rb)))+((za-zb)*(za-zb)))+((((ra*(Fa 0))-(((T:ℝ)*rb)*(Fb 0)))*(ra-((T:ℝ)*rb)))+(((Fa 1)-(Fb 1))*(za-zb)))
lemma pleaf_ok (o T sg a b ra za rb zb) (Fa Fb : ℕ → ℝ) (hra : Bl ra (bx a 0) (bx a 1)) (hza : Bl za (bx a 2) (bx a 3)) (Ha : ∀ k, Bl (Fa k) (nm a (o+k)) (nr a (o+k))) (hrb : Bl rb (bx b 0) (bx b 1)) (hzb : Bl zb (bx b 2) (bx b 3)) (Hb : ∀ k, Bl (Fb k) (nm b (o+k)) (nr b (o+k))) : 0<pleaf o T sg a b → Pk T ra za rb zb Fa Fb sg := by
  delta pleaf; beta_reduce; extract_lets -merge m1 r1 m2 r2 m3 r3 m4 r4 m5 r5 m6 r6 m7 r7 m8 r8 m9 r9 m10 r10 m11 r11 m12 r12 m13 r13 m14 r14 m15 r15 m16 r16 m17 r17 m18 r18 m19 r19 m20 r20 m21 r21
  --> m1 r1 m2 r2 m3 r3 m4 r4 m5 r5 m6 r6 m7 r7 m8 r8 m9 r9 m10 r10 m11 r11 m12 r12 m13 r13 m14 r14 m15 r15 m16 r16 m17 r17 m18 r18 m19 r19 m20 r20 m21 r21 : ℝ
  --> ⊢ 0 < pend sg m6 r6 (m13 - r13) (m15 - r15) (m21 + r21) → Pk T ra za rb zb Fa Fb sg
  have h1 : Bl ((T:ℝ)*rb) m1 r1 := hrb.cm (T:ℝ)
  have h2 : Bl (ra-((T:ℝ)*rb)) m2 r2 := hra.sub h1
  have h3 : Bl (za-zb) m3 r3 := hza.sub hzb
  have h4 : Bl ((ra-((T:ℝ)*rb))*(ra-((T:ℝ)*rb))) m4 r4 := h2.mul h2
  have h5 : Bl ((za-zb)*(za-zb)) m5 r5 := h3.mul h3
  have h6 : Bl (((ra-((T:ℝ)*rb))*(ra-((T:ℝ)*rb)))+((za-zb)*(za-zb))) m6 r6 := h4.add h5
  have h7 : Bl (ra*(Fa 0)) m7 r7 := hra.mul (Ha 0)
  have h8 : Bl (((T:ℝ)*rb)*(Fb 0)) m8 r8 := h1.mul (Hb 0)
  have h9 : Bl ((ra*(Fa 0))-(((T:ℝ)*rb)*(Fb 0))) m9 r9 := h7.sub h8
  have h10 : Bl (((ra*(Fa 0))-(((T:ℝ)*rb)*(Fb 0)))*(ra-((T:ℝ)*rb))) m10 r10 := h9.mul h2
  have h11 : Bl ((Fa 1)-(Fb 1)) m11 r11 := (Ha 1).sub (Hb 1)
  have h12 : Bl (((Fa 1)-(Fb 1))*(za-zb)) m12 r12 := h11.mul h3
  have h13 : Bl ((((ra*(Fa 0))-(((T:ℝ)*rb)*(Fb 0)))*(ra-((T:ℝ)*rb)))+(((Fa 1)-(Fb 1))*(za-zb))) m13 r13 := h10.add h12
  have h14 : Bl ((Fa 2)+(Fb 2)) m14 r14 := (Ha 2).add (Hb 2)
  have h15 : Bl (((Fa 2)+(Fb 2))+(0.00004:ℝ)) m15 r15 := h14.add (Bl.c (0.00004))
  have h16 : Bl ((Fa 5)*(Fb 5)) m16 r16 := (Ha 5).mul (Hb 5)
  have h17 : Bl ((Fa 6)*(Fb 6)) m17 r17 := (Ha 6).mul (Hb 6)
  have h18 : Bl (((Fa 5)*(Fb 5))+((Fa 6)*(Fb 6))) m18 r18 := h16.add h17
  have h19 : Bl ((Fa 7)*(Fb 7)) m19 r19 := (Ha 7).mul (Hb 7)
  have h20 : Bl ((((Fa 5)*(Fb 5))+((Fa 6)*(Fb 6)))+((Fa 7)*(Fb 7))) m20 r20 := h18.add h19
  have h21 : Bl (((((Fa 5)*(Fb 5))+((Fa 6)*(Fb 6)))+((Fa 7)*(Fb 7)))-(0.0001:ℝ)) m21 r21 := h20.sub (Bl.c (0.0001))
  exact pend_ok h6 h13 h15 h21 (add_nonneg (mul_self_nonneg _) (mul_self_nonneg _))
lemma aleaf_ok (o T sg a b ra za rb zb) (Fa Fb : ℕ → ℝ) (U : Noise) (Ha : An U.a U.b o a ra za Fa) (Hb : An U.c U.d o b rb zb Fb) : 0<aleaf o T a b → Pk T ra za rb zb Fa Fb sg := by
  delta aleaf; beta_reduce; extract_lets -merge v1_0 v1_3 v2_0 v2_1 v2_3 v3_0 v3_2 v3_4 v4_0 v4_1 v4_3 v4_5 v5_0 v5_2 v5_4 v5_5 v6_0 v6_5 v7_0 v7_1 v7_2 v7_5 v8_0 v8_3 v8_4 v8_5 v9_0 v9_3 v9_4 v9_5 v10_0 v10_1 v10_2 v10_3 v10_4 v10_5 v11_0 v11_1 v11_2 v11_3 v11_4 v11_5 v12_0 v12_1 v12_2 v12_3 v12_4 v12_5 v13_0 v13_1 v13_2 v13_3 v13_4 v13_5 v14_0 v14_1 v14_2 v14_3 v14_4 v14_5 v15_0 v16_0 v16_1 v16_2 v16_3 v16_4 v16_5 v17_0 v17_1 v17_2 v17_3 v17_4 v17_5 v18_0 v18_1 v18_2 v18_3 v18_4 v18_5 v19_0 v19_1 v19_2 v19_3 v19_4 v19_5 v20_0 v20_1 v20_2 v20_3 v20_4 v20_5 v21_0 t t1 t2 v22_0 v22_1 v22_2 v22_3 v22_4 v22_5 v23_0 v23_1 v23_2 v23_3 v23_4 v23_5 v24_0 v24_1 v24_2 v24_3 v24_4 v24_5 v25_0 v26_0 v26_1 v26_2 v26_3 v26_4 v26_5 v27_0 v27_1 v27_2 v27_3 v27_4 v27_5 v28_0 v28_1 v28_2 v28_3 v28_4 v28_5 v29_0 v29_1 v29_2 v29_3 v29_4 v29_5
  --> v1_0 v1_3 v2_0 v2_1 v2_3 v3_0 v3_2 v3_4 v4_0 v4_1 v4_3 v4_5 v5_0 v5_2 v5_4 v5_5 v6_0 v6_5 v7_0 v7_1 v7_2 v7_5 v8_0 v8_3 v8_4 v8_5 v9_0 v9_3 v9_4 v9_5 v10_0 v10_1 v10_2 v10_3 v10_4 v10_5 v11_0 v11_1 v11_2 v11_3 v11_4 v11_5 v12_0 v12_1 v12_2 v12_3 v12_4 v12_5 v13_0 v13_1 v13_2 v13_3 v13_4 v13_5 v14_0 v14_1 v14_2 v14_3 v14_4 v14_5 v15_0 v16_0 v16_1 v16_2 v16_3 v16_4 v16_5 v17_0 v17_1 v17_2 v17_3 v17_4 v17_5 v18_0 v18_1 v18_2 v18_3 v18_4 v18_5 v19_0 v19_1 v19_2 v19_3 v19_4 v19_5 v20_0 v20_1 v20_2 v20_3 v20_4 v20_5 v21_0 t t1 t2 v22_0 v22_1 v22_2 v22_3 v22_4 v22_5 v23_0 v23_1 v23_2 v23_3 v23_4 v23_5 v24_0 v24_1 v24_2 v24_3 v24_4 v24_5 v25_0 v26_0 v26_1 v26_2 v26_3 v26_4 v26_5 v27_0 v27_1 v27_2 v27_3 v27_4 v27_5 v28_0 v28_1 v28_2 v28_3 v28_4 v28_5 v29_0 v29_1 v29_2 v29_3 v29_4 v29_5 : ℝ
  --> ⊢ 0 < min (v23_0 - (|v23_1| + |v23_2| + |v23_3| + |v23_4| + v23_5)) (v29_0 - (|v29_1| + |v29_2| + |v29_3| + |v29_4| + v29_5)) → Pk T ra za rb zb Fa Fb sg
  have h1 : Af U (T*rb) v1_0 0 0 v1_3 0 0 := ((Af.kb Hb.1).cm T).eq (by zz) (by zz) (by zz) (by zz) (by zz) (by zz)
  have h2 : Af U (ra-(T*rb)) v2_0 v2_1 0 v2_3 0 0 := ((Af.ka Ha.1).sub h1).eq (by zz) (by zz) (by zz) (by zz) (by zz) (by zz)
  have h3 : Af U (za-zb) v3_0 0 v3_2 0 v3_4 0 := ((Af.ka Ha.2.1).sub (Af.kb Hb.2.1)).eq (by zz) (by zz) (by zz) (by zz) (by zz) (by zz)
  have h4 : Af U ((ra-(T*rb))*(ra-(T*rb))) v4_0 v4_1 0 v4_3 0 v4_5 := (h2.mul h2).eq (by zz) (by zz) (by zz) (by zz) (by zz) (by zz)
  have h5 : Af U ((za-zb)*(za-zb)) v5_0 0 v5_2 0 v5_4 v5_5 := (h3.mul h3).eq (by zz) (by zz) (by zz) (by zz) (by zz) (by zz)
  have h6 : Af U (((ra-(T*rb))*(ra-(T*rb)))+((za-zb)*(za-zb))) v6_0 v4_1 v5_2 v4_3 v5_4 v6_5 := (h4.add h5).eq (by zz) (by zz) (by zz) (by zz) (by zz) (by zz)
  have h7 : Af U (ra*(Fa 0)) v7_0 v7_1 v7_2 0 0 v7_5 := ((Af.ka Ha.1).mul (Af.ka (Ha.2.2 0))).eq (by zz) (by zz) (by zz) (by zz) (by zz) (by zz)
  have h8 : Af U ((T*rb)*(Fb 0)) v8_0 0 0 v8_3 v8_4 v8_5 := (h1.mul (Af.kb (Hb.2.2 0))).eq (by zz) (by zz) (by zz) (by zz) (by zz) (by zz)
  have h9 : Af U ((ra*(Fa 0))-((T*rb)*(Fb 0))) v9_0 v7_1 v7_2 v9_3 v9_4 v9_5 := (h7.sub h8).eq (by zz) (by zz) (by zz) (by zz) (by zz) (by zz)
  have h10 : Af U (((ra*(Fa 0))-((T*rb)*(Fb 0)))*(ra-(T*rb))) v10_0 v10_1 v10_2 v10_3 v10_4 v10_5 := (h9.mul h2).eq (by zz) (by zz) (by zz) (by zz) (by zz) (by zz)
  have h11 : Af U ((Fa 1)-(Fb 1)) v11_0 v11_1 v11_2 v11_3 v11_4 v11_5 := ((Af.ka (Ha.2.2 1)).sub (Af.kb (Hb.2.2 1))).eq (by zz) (by zz) (by zz) (by zz) (by zz) (by zz)
  have h12 : Af U (((Fa 1)-(Fb 1))*(za-zb)) v12_0 v12_1 v12_2 v12_3 v12_4 v12_5 := (h11.mul h3).eq (by zz) (by zz) (by zz) (by zz) (by zz) (by zz)
  have h13 : Af U ((((ra*(Fa 0))-((T*rb)*(Fb 0)))*(ra-(T*rb)))+(((Fa 1)-(Fb 1))*(za-zb))) v13_0 v13_1 v13_2 v13_3 v13_4 v13_5 := (h10.add h12).eq (by zz) (by zz) (by zz) (by zz) (by zz) (by zz)
  have h14 : Af U ((Fa 2)+(Fb 2)) v14_0 v14_1 v14_2 v14_3 v14_4 v14_5 := ((Af.ka (Ha.2.2 2)).add (Af.kb (Hb.2.2 2))).eq (by zz) (by zz) (by zz) (by zz) (by zz) (by zz)
  have h15 : Af U (((Fa 2)+(Fb 2))+(0.00004:ℝ)) v15_0 v14_1 v14_2 v14_3 v14_4 v14_5 := (h14.add (Af.kc U 0.00004)).eq (by zz) (by zz) (by zz) (by zz) (by zz) (by zz)
  have h16 : Af U ((Fa 5)*(Fb 5)) v16_0 v16_1 v16_2 v16_3 v16_4 v16_5 := ((Af.ka (Ha.2.2 5)).mul (Af.kb (Hb.2.2 5))).eq (by zz) (by zz) (by zz) (by zz) (by zz) (by zz)
  have h17 : Af U ((Fa 6)*(Fb 6)) v17_0 v17_1 v17_2 v17_3 v17_4 v17_5 := ((Af.ka (Ha.2.2 6)).mul (Af.kb (Hb.2.2 6))).eq (by zz) (by zz) (by zz) (by zz) (by zz) (by zz)
  have h18 : Af U (((Fa 5)*(Fb 5))+((Fa 6)*(Fb 6))) v18_0 v18_1 v18_2 v18_3 v18_4 v18_5 := (h16.add h17).eq (by zz) (by zz) (by zz) (by zz) (by zz) (by zz)
  have h19 : Af U ((Fa 7)*(Fb 7)) v19_0 v19_1 v19_2 v19_3 v19_4 v19_5 := ((Af.ka (Ha.2.2 7)).mul (Af.kb (Hb.2.2 7))).eq (by zz) (by zz) (by zz) (by zz) (by zz) (by zz)
  have h20 : Af U ((((Fa 5)*(Fb 5))+((Fa 6)*(Fb 6)))+((Fa 7)*(Fb 7))) v20_0 v20_1 v20_2 v20_3 v20_4 v20_5 := (h18.add h19).eq (by zz) (by zz) (by zz) (by zz) (by zz) (by zz)
  have h21 : Af U (((((Fa 5)*(Fb 5))+((Fa 6)*(Fb 6)))+((Fa 7)*(Fb 7)))-(0.0001:ℝ)) v21_0 v20_1 v20_2 v20_3 v20_4 v20_5 := (h20.sub (Af.kc U 0.0001)).eq (by zz) (by zz) (by zz) (by zz) (by zz) (by zz)
  have h22 : Af U ((((Fa 2)+(Fb 2))+(0.00004:ℝ))*(((ra-(T*rb))*(ra-(T*rb)))+((za-zb)*(za-zb)))) v22_0 v22_1 v22_2 v22_3 v22_4 v22_5 := (h15.mul h6).eq (by zz) (by zz) (by zz) (by zz) (by zz) (by zz)
  have h23 : Af U (((((Fa 2)+(Fb 2))+(0.00004:ℝ))*(((ra-(T*rb))*(ra-(T*rb)))+((za-zb)*(za-zb))))+((((ra*(Fa 0))-((T*rb)*(Fb 0)))*(ra-(T*rb)))+(((Fa 1)-(Fb 1))*(za-zb)))) v23_0 v23_1 v23_2 v23_3 v23_4 v23_5 := (h22.add h13).eq (by zz) (by zz) (by zz) (by zz) (by zz) (by zz)
  have h24 : Af U (t1*(((ra-(T*rb))*(ra-(T*rb)))+((za-zb)*(za-zb)))) v24_0 v24_1 v24_2 v24_3 v24_4 v24_5 := (h6.cm t1).eq (by zz) (by zz) (by zz) (by zz) (by zz) (by zz)
  have h25 : Af U ((t1*(((ra-(T*rb))*(ra-(T*rb)))+((za-zb)*(za-zb))))+(t2:ℝ)) v25_0 v24_1 v24_2 v24_3 v24_4 v24_5 := (h24.add (Af.kc U t2)).eq (by zz) (by zz) (by zz) (by zz) (by zz) (by zz)
  have h26 : Af U ((((((Fa 5)*(Fb 5))+((Fa 6)*(Fb 6)))+((Fa 7)*(Fb 7)))-(0.0001:ℝ))*((t1*(((ra-(T*rb))*(ra-(T*rb)))+((za-zb)*(za-zb))))+(t2:ℝ))) v26_0 v26_1 v26_2 v26_3 v26_4 v26_5 := (h21.mul h25).eq (by zz) (by zz) (by zz) (by zz) (by zz) (by zz)
  have h27 : Af U ((((Fa 2)+(Fb 2))+(0.00004:ℝ))-((((((Fa 5)*(Fb 5))+((Fa 6)*(Fb 6)))+((Fa 7)*(Fb 7)))-(0.0001:ℝ))*((t1*(((ra-(T*rb))*(ra-(T*rb)))+((za-zb)*(za-zb))))+(t2:ℝ)))) v27_0 v27_1 v27_2 v27_3 v27_4 v27_5 := (h15.sub h26).eq (by zz) (by zz) (by zz) (by zz) (by zz) (by zz)
  have h28 : Af U (((((Fa 2)+(Fb 2))+(0.00004:ℝ))-((((((Fa 5)*(Fb 5))+((Fa 6)*(Fb 6)))+((Fa 7)*(Fb 7)))-(0.0001:ℝ))*((t1*(((ra-(T*rb))*(ra-(T*rb)))+((za-zb)*(za-zb))))+(t2:ℝ))))*(((ra-(T*rb))*(ra-(T*rb)))+((za-zb)*(za-zb)))) v28_0 v28_1 v28_2 v28_3 v28_4 v28_5 := (h27.mul h6).eq (by zz) (by zz) (by zz) (by zz) (by zz) (by zz)
  have h29 : Af U ((((((Fa 2)+(Fb 2))+(0.00004:ℝ))-((((((Fa 5)*(Fb 5))+((Fa 6)*(Fb 6)))+((Fa 7)*(Fb 7)))-(0.0001:ℝ))*((t1*(((ra-(T*rb))*(ra-(T*rb)))+((za-zb)*(za-zb))))+(t2:ℝ))))*(((ra-(T*rb))*(ra-(T*rb)))+((za-zb)*(za-zb))))+((((ra*(Fa 0))-((T*rb)*(Fb 0)))*(ra-(T*rb)))+(((Fa 1)-(Fb 1))*(za-zb)))) v29_0 v29_1 v29_2 v29_3 v29_4 v29_5 := (h28.add h13).eq (by zz) (by zz) (by zz) (by zz) (by zz) (by zz)
  exact fun h _ => aend (t := t) (by unfold t ism; positivity) (add_nonneg (mul_self_nonneg _) (mul_self_nonneg _)) (h23.bl.pos (lt_min_iff.1 h).1) (h29.bl.pos (lt_min_iff.1 h).2)
end W
end
end

-- Module Plane
section
noncomputable section
namespace W
open Numerics
set_option maxHeartbeats 400000
def Zn (n r z : ℝ) := (n=0 ∧ 0.000244140625≤ r*r+z*z) ∨ (n=1 ∧ r*r+z*z≤ 0.000244140625)
lemma off_ok {n r z rm rr zm zr} (h : Zn n r z) (a : Bl r rm rr) (b : Bl z zm zr) : off n rm rr zm zr ≤ 0 := by
  have c := (a.mul a).add (b.mul b)
  --> c : Bl (r * r + z * z) (rm * rm + zm * zm) (|rm| * rr + rr * (|rm| + rr) + (|zm| * zr + zr * (|zm| + zr)))
  unfold off; /-> ⊢ (1 - 2 * n) * (244140625e-12 - rm * rm - zm * zm) - (|rm| * rr + rr * (|rm| + rr) + (|zm| * zr + zr * (|zm| + zr))) ≤ 0 -/ rcases h with ⟨rfl,h⟩|⟨rfl,h⟩ <;> linarith [c.lo,c.hi]
lemma find (g : ℕ → ℝ) {t} {i j} (l : i≤ j) (a : g i≤ t) (b : t≤ g (j+1)) : ∃ k, i≤ k ∧ k≤ j ∧ g k≤ t ∧ t≤ g (k+1) := by
  induction j, l using Nat.le_induction with
  --> b : t ≤ g (i + 1)  ⊢ ∃ k, i ≤ k ∧ k ≤ i ∧ g k ≤ t ∧ t ≤ g (k + 1)
  | base => exact ⟨i,le_rfl,le_rfl,a,b⟩
  | succ j l ih =>
    --> ih : t ≤ g (j + 1) → ∃ k, i ≤ k ∧ k ≤ j ∧ g k ≤ t ∧ t ≤ g (k + 1);  b : t ≤ g (j + 1 + 1)
    --> ⊢ ∃ k, i ≤ k ∧ k ≤ j + 1 ∧ g k ≤ t ∧ t ≤ g (k + 1)
    rcases le_total t (g (j+1)) with h|h
    --> h : t ≤ g (j + 1)
    · obtain ⟨k,_⟩ := ih h; /-> k : ℕ;  h✝ : i ≤ k ∧ k ≤ j ∧ g k ≤ t ∧ t ≤ g (k + 1) -/ exact ⟨k,by grind⟩
    --> h : g (j + 1) ≤ t
    · exact ⟨j+1,by omega,le_rfl,h,b⟩
lemma rmax_ok (d i j n k) (a : j≤ k) (b : k≤ j+n) : sig d i k ≤ rmax d i j n := by
  induction n with
  --> b : k ≤ j + 0  ⊢ sig d i k ≤ rmax d i j 0
  | zero => rw [rmax]; /-> ⊢ sig d i k ≤ if 0 = 0 then sig d i j else max (sig d i (j + 0)) (rmax d i j (0 - 1)) -/ grind
  --> ih : k ≤ j + n → sig d i k ≤ rmax d i j n;  b : k ≤ j + (n + 1)  ⊢ sig d i k ≤ rmax d i j (n + 1)
  | succ n ih => rw [rmax]; simp; /-> ⊢ sig d i k ≤ sig d i (j + (n + 1)) ∨ sig d i k ≤ rmax d i j n -/ grind
lemma cmax_ok (d i j n m k) (a : i≤ k) (b : k≤ i+m) : rmax d k j n ≤ cmax d i j n m := by
  induction m with
  --> b : k ≤ i + 0  ⊢ rmax d k j n ≤ cmax d i j n 0
  | zero => rw [cmax]; /-> ⊢ rmax d k j n ≤ if 0 = 0 then rmax d i j n else max (rmax d (i + 0) j n) (cmax d i j n (0 - 1)) -/ grind
  --> ih : k ≤ i + n → rmax d k j n✝ ≤ cmax d i j n✝ n;  b : k ≤ i + (n + 1)
  --> ⊢ rmax d k j n✝ ≤ cmax d i j n✝ (n + 1)
  | succ n ih => rw [cmax]; simp; /-> ⊢ rmax d k j n✝ ≤ rmax d (i + (n + 1)) j n✝ ∨ rmax d k j n✝ ≤ cmax d i j n✝ n -/ grind
def F0 (d : ℕ) (r z : ℝ) (k : ℕ) := DD (8*d+k) 0 0 (r*r) z
def pt (d : ℕ) (r z : ℝ) : Pt := ⟨8*d,r,z,0,0,0⟩
def Q2 (P : Pt) (x y : ℝ) := s11 P*x^2+2*s12 P*x*y+P.F 1 0 1*y^2
lemma mvt (d r z r' z') : ∃ t : ℝ, 0≤ t ∧ t≤ 1 ∧ (r*F0 d r z 0-r'*F0 d r' z' 0)*(r-r')+(F0 d r z 1-F0 d r' z' 1)*(z-z') = Q2 (pt d (r'+t*(r-r')) (z'+t*(z-z'))) (r-r') (z-z') := by
  have l (a b t : ℝ) := (hasDerivAt_mul_const (x := t) (a-b)).const_add b
  --> l : ∀ (a b t : ℝ), HasDerivAt (fun x => b + x * (a - b)) (a - b) t
  have D (k t) := dDD (8*d+k) two_pos two_pos ((l r r' t).fun_mul (l r r' t)) (l z z' t)
  --> D : ∀ (k : ℕ) (t : ℝ), HasDerivAt (fun t => DD (8 * d + k) 0 0 ((r' + t * (r - r')) * (r' + t * (r - r'))) (z' + t * (z - z'))) (((r - r') * (r' + t * (r - r')) + (r' + t * (r - r')) * (r - r')) * DD (8 * d + k) (0 + 1) 0 ((r' + t * (r - r')) * (r' + t * (r - r'))) (z' + t * (z - z')) + (z - z') * DD (8 * d + k) 0 (0 + 1) ((r' + t * (r - r')) * (r' + t * (r - r'))) (z' + t * (z - z'))) t
  have E (t) := (((l r r' t).fun_mul (D 0 t)).mul_const (r-r')).fun_add ((D 1 t).mul_const (z-z'))
  obtain ⟨t,m,e⟩ := exists_hasDerivAt_eq_slope _ _ one_pos (fun t _ => (E t).continuousAt.continuousWithinAt) fun t _ => E t
  --> t : ℝ;  m : t ∈ Set.Ioo 0 1
  refine ⟨t,m.1.le,m.2.le,?_⟩
  --> ⊢ (r * F0 d r z 0 - r' * F0 d r' z' 0) * (r - r') + (F0 d r z 1 - F0 d r' z' 1) * (z - z') = Q2 (pt d (r' + t * (r - r')) (z' + t * (z - z'))) (r - r') (z - z')
  simp only [one_mul,zero_mul,add_zero,add_sub_cancel,zero_add,Q2,s11,s12,Pt.F,pt,F0] at e ⊢; linarith
lemma psd2 {a b c : ℝ} (h : 0< a) (k : 0< a*c-b*b) (x y) : 0≤ a*x^2+2*b*x*y+c*y^2 :=
  nonneg_of_mul_nonneg_right (by linarith [sq_nonneg (a*x+b*y),mul_nonneg k.le (sq_nonneg y)]) h
def Has (n : ℕ) (r z : ℝ) := n< nn ∧ In 0 (nd n 0) r ∧ In 1 (nd n 1) z ∧ Bl r (bx n 0) (bx n 1) ∧ Bl z (bx n 2) (bx n 3)
def Bx (r z : ℝ) := 0≤ r ∧ r≤ 3.625 ∧ -5≤ z ∧ z≤ 7.75
variable (H : Spl.Facts) {d I J K L : ℕ} {r z r' z' : ℝ}
include H
lemma cell (h : Bx r z) : ∃ I J, In 0 I r ∧ In 1 J z := by
  obtain ⟨a,b,c,d,-⟩ := H.2.2.2.1
  --> a : gp 0 0 = 0;  b : gp 0 (nc 0) = 3.625;  c : gp 1 0 = -5;  d : gp 1 (nc 1) = 7.75
  have k (x t) (n : gp x 0< gp x (nc x)) (a : gp x 0≤ t) (b : t≤ gp x (nc x)) : ∃ I, In x I t := by
    have : nc x≠0 := fun h => by simp [h] at n
    obtain ⟨k,-,_,p⟩ := find (gp x) (Nat.zero_le (nc x-1)) a (by rwa [Nat.sub_one_add_one this])
    --> k : ℕ;  left✝ : k ≤ nc x - 1;  p : gp x k ≤ t ∧ t ≤ gp x (k + 1)
    exact ⟨k,by omega,p⟩
  obtain ⟨_,_,_,_⟩ := h
  --> left✝² : 0 ≤ r;  left✝¹ : r ≤ 3.625;  left✝ : -5 ≤ z;  right✝ : z ≤ 7.75
  simp only [exists_and_left,exists_and_right]; /-> ⊢ (∃ x, In 0 x r) ∧ ∃ x, In 1 x z -/ constructor <;> apply k <;> linarith
lemma root (i : In 0 I r) (j : In 1 J z) : Has (I*nc 1+J) r z := by
  obtain ⟨a,b,c,d,e,f,g⟩ := H.2.2.2.2.1 I i.1 J j.1
  --> a : I * nc 1 + J < nn;  b : nd (I * nc 1 + J) 0 = I;  c : nd (I * nc 1 + J) 1 = J
  --> d : bx (I * nc 1 + J) 0 = (gp 0 I + gp 0 (I + 1)) / 2
  --> e : bx (I * nc 1 + J) 1 = (gp 0 (I + 1) - gp 0 I) / 2
  --> f : bx (I * nc 1 + J) 2 = (gp 1 J + gp 1 (J + 1)) / 2
  --> g : bx (I * nc 1 + J) 3 = (gp 1 (J + 1) - gp 1 J) / 2
  rw [Has,b,c,d,e,f,g]; /-> ⊢ I * nc 1 + J < nn ∧ In 0 I r ∧ In 1 J z ∧ Bl r ((gp 0 I + gp 0 (I + 1)) / 2) ((gp 0 (I + 1) - gp 0 I) / 2) ∧ Bl z ((gp 1 J + gp 1 (J + 1)) / 2) ((gp 1 (J + 1) - gp 1 J) / 2) -/ refine ⟨a,i,j,abs_le.2 ⟨?_,?_⟩,abs_le.2 ⟨?_,?_⟩⟩ <;> linarith [i.2.1,i.2.2,j.2.1,j.2.2]
lemma top1_ok (P : Pt) (i : In 0 I P.r) (j : In 1 J P.z) (a : Zn P.n0 P.r P.z) (b : Zn P.n1 P.r (P.z-1.66)) (h : top1 P.o I J P.n0 P.n1 P.lam = 0) : Ok P I J := by
  suffices ∀ k rm rr zm zr, Bl P.r rm rr → Bl P.z zm zr → rec1 k P.o I J P.n0 P.n1 P.lam rm rr zm zr = 0 → Ok P I J from this _ _ _ _ _ (root H i j).2.2.2.1 (root H i j).2.2.2.2 h
  --> ⊢ ∀ (k : ℕ) (rm rr zm zr : ℝ), Bl P.r rm rr → Bl P.z zm zr → rec1 k P.o I J P.n0 P.n1 P.lam rm rr zm zr = 0 → Ok P I J
  clear h; intro k; induction k with
  --> ⊢ ∀ (rm rr zm zr : ℝ), Bl P.r rm rr → Bl P.z zm zr → rec1 0 P.o I J P.n0 P.n1 P.lam rm rr zm zr = 0 → Ok P I J
  | zero => intro _ _ _ _ _ _ h; rw [rec1,if_pos rfl] at h; /-> rm✝ rr✝ zm✝ zr✝ : ℝ;  a✝¹ : Bl P.r rm✝ rr✝;  a✝ : Bl P.z zm✝ zr✝;  h : 1 = 0 -/ omega
  | succ k ih =>
    --> k : ℕ
    --> ih : ∀ (rm rr zm zr : ℝ), Bl P.r rm rr → Bl P.z zm zr → rec1 k P.o I J P.n0 P.n1 P.lam rm rr zm zr = 0 → Ok P I J
    --> ⊢ ∀ (rm rr zm zr : ℝ), Bl P.r rm rr → Bl P.z zm zr → rec1 (k + 1) P.o I J P.n0 P.n1 P.lam rm rr zm zr = 0 → Ok P I J
    intro rm rr zm zr p q h
    --> rm rr zm zr : ℝ;  p : Bl P.r rm rr;  q : Bl P.z zm zr
    --> h : rec1 (k + 1) P.o I J P.n0 P.n1 P.lam rm rr zm zr = 0
    rw [rec1,if_neg (by omega)] at h; split_ifs at h with c
    --> c : 1e-12 < off P.n0 rm rr zm zr ∨ 1e-12 < off P.n1 rm rr (zm - 1.66) zr ∨ 0 < leaf P.o I J P.n0 P.n1 P.lam rm rr zm zr
    --> h : 0 = 0
    · rcases c with c|c|c
      --> c : 1e-12 < off P.n0 rm rr zm zr
      · linarith [off_ok a p q]
      --> c : 1e-12 < off P.n1 rm rr (zm - 1.66) zr
      · linarith [off_ok b p (add_zero zr ▸ q.sub (.c 1.66))]
      --> c : 0 < leaf P.o I J P.n0 P.n1 P.lam rm rr zm zr
      · exact leaf_ok P I J _ _ _ _ p q (fun _ => fld H i j p q _) c
    --> c : ¬(1e-12 < off P.n0 rm rr zm zr ∨ 1e-12 < off P.n1 rm rr (zm - 1.66) zr ∨ 0 < leaf P.o I J P.n0 P.n1 P.lam rm rr zm zr)
    --> h✝ : zr < rr * asp (P.o / 8) I J
    --> h : rec1 (k + 1 - 1) P.o I J P.n0 P.n1 P.lam (rm - rr / 2) (rr / 2) zm zr + rec1 (k + 1 - 1) P.o I J P.n0 P.n1 P.lam (rm + rr / 2) (rr / 2) zm zr = 0
    all_goals simp only [Nat.add_sub_cancel] at h
    --> h : rec1 k P.o I J P.n0 P.n1 P.lam (rm - rr / 2) (rr / 2) zm zr + rec1 k P.o I J P.n0 P.n1 P.lam (rm + rr / 2) (rr / 2) zm zr = 0
    · rcases p.split with p|p <;> exact ih _ _ _ _ p q (by omega)
    --> h✝ : ¬zr < rr * asp (P.o / 8) I J
    --> h : rec1 k P.o I J P.n0 P.n1 P.lam rm rr (zm - zr / 2) (zr / 2) + rec1 k P.o I J P.n0 P.n1 P.lam rm rr (zm + zr / 2) (zr / 2) = 0
    · rcases q.split with q|q <;> exact ih _ _ _ _ p q (by omega)
lemma ok0 (hd : d<2) (i : In 0 I r) (j : In 1 J z) (h : r*r+z*z≤ 0.000244140625) : Ok ⟨8*d,r,z,1,0,par (8*d+2)⟩ I J :=
  top1_ok H _ i j (.inr ⟨rfl,h⟩) (.inl ⟨rfl,by dsimp only; linarith [sq_nonneg r,sq_nonneg (z-0.5)]⟩) (H.2.2.2.2.2.2.1 J j.1 I i.1 d hd).2.1
lemma ok1 (hd : d<2) (i : In 0 I r) (j : In 1 J z) (h : r*r+(z-1.66)*(z-1.66)≤ 0.000244140625) : Ok ⟨8*d,r,z,0,1,par (8*d+3)⟩ I J :=
  top1_ok H _ i j (.inl ⟨rfl,by dsimp only; linarith [sq_nonneg r,sq_nonneg (z-1)]⟩) (.inr ⟨rfl,h⟩) (H.2.2.2.2.2.2.1 J j.1 I i.1 d hd).2.2
def z2 (x : ℝ) : ℝ := if x≤ 0.000244140625 then 1 else 0
lemma okk (hd : d<2) (i : In 0 I r) (j : In 1 J z) : ∃ l, Ok ⟨8*d,r,z,z2 (r*r+z*z),z2 (r*r+(z-1.66)*(z-1.66)),l⟩ I J := by
  unfold z2; split_ifs with a b b
  --> a : r * r + z * z ≤ 244140625e-12;  b : r * r + (z - 1.66) * (z - 1.66) ≤ 244140625e-12
  --> ⊢ ∃ l, Ok { o := 8 * d, r := r, z := z, n0 := 1, n1 := 1, lam := l } I J
  · linarith [sq_nonneg r,sq_nonneg (z-0.83)]
  --> a : r * r + z * z ≤ 244140625e-12;  b : ¬r * r + (z - 1.66) * (z - 1.66) ≤ 244140625e-12
  --> ⊢ ∃ l, Ok { o := 8 * d, r := r, z := z, n0 := 1, n1 := 0, lam := l } I J
  · exact ⟨_,ok0 H hd i j a⟩
  --> a : ¬r * r + z * z ≤ 244140625e-12;  b : r * r + (z - 1.66) * (z - 1.66) ≤ 244140625e-12
  --> ⊢ ∃ l, Ok { o := 8 * d, r := r, z := z, n0 := 0, n1 := 1, lam := l } I J
  · exact ⟨_,ok1 H hd i j b⟩
  --> a : ¬r * r + z * z ≤ 244140625e-12;  b : ¬r * r + (z - 1.66) * (z - 1.66) ≤ 244140625e-12
  --> ⊢ ∃ l, Ok { o := 8 * d, r := r, z := z, n0 := 0, n1 := 0, lam := l } I J
  · exact ⟨0,top1_ok H _ i j (.inl ⟨rfl,le_of_not_ge a⟩) (.inl ⟨rfl,le_of_not_ge b⟩) (H.2.2.2.2.2.2.1 J j.1 I i.1 d hd).1⟩
lemma sigb (hd : d<2) (i : In 0 I r) (j : In 1 J z) {s} (l : sig d I J≤ s) : -s≤ F0 d r z 0 ∧ ∀ x y, -s*(x^2+y^2) ≤ Q2 (pt d r z) x y := by
  obtain ⟨_,⟨-,-,-,-,-,a,b,c⟩,-⟩ := okk H hd i j
  --> a : 0 < { o := 8 * d, r := r, z := z, n0 := z2 (r * r + z * z), n1 := z2 (r * r + (z - 1.66) * (z - 1.66)), lam := w✝ }.F 0 0 0 + sig ({ o := 8 * d, r := r, z := z, n0 := z2 (r * r + z * z), n1 := z2 (r * r + (z - 1.66) * (z - 1.66)), lam := w✝ }.o / 8) I J
  --> b : 0 < s11 { o := 8 * d, r := r, z := z, n0 := z2 (r * r + z * z), n1 := z2 (r * r + (z - 1.66) * (z - 1.66)), lam := w✝ } + sig ({ o := 8 * d, r := r, z := z, n0 := z2 (r * r + z * z), n1 := z2 (r * r + (z - 1.66) * (z - 1.66)), lam := w✝ }.o / 8) I J
  simp only [Q2,s11,s12,Pt.F,pt,F0,show 8*d/8=d by omega] at a b c ⊢
  --> a : 0 < DD (8 * d + 0) 0 0 (r * r) z + sig d I J
  --> b : 0 < DD (8 * d + 0) 0 0 (r * r) z + 2 * (r * r * DD (8 * d + 0) 1 0 (r * r) z) + sig d I J
  --> c : 0 < (DD (8 * d + 0) 0 0 (r * r) z + 2 * (r * r * DD (8 * d + 0) 1 0 (r * r) z) + sig d I J) * (DD (8 * d + 1) 0 1 (r * r) z + sig d I J) - r * (0.5 * DD (8 * d + 0) 0 1 (r * r) z + DD (8 * d + 1) 1 0 (r * r) z) * (r * (0.5 * DD (8 * d + 0) 0 1 (r * r) z + DD (8 * d + 1) 1 0 (r * r) z))
  --> ⊢ -s ≤ DD (8 * d + 0) 0 0 (r * r) z ∧ ∀ (x y : ℝ), -s * (x ^ 2 + y ^ 2) ≤ (DD (8 * d + 0) 0 0 (r * r) z + 2 * (r * r * DD (8 * d + 0) 1 0 (r * r) z)) * x ^ 2 + 2 * (r * (0.5 * DD (8 * d + 0) 0 1 (r * r) z + DD (8 * d + 1) 1 0 (r * r) z)) * x * y + DD (8 * d + 1) 0 1 (r * r) z * y ^ 2
  exact ⟨by linarith,fun x y => by grw [← l]; /-> x y : ℝ  ⊢ -sig d I J * (x ^ 2 + y ^ 2) ≤ … -/ linarith [psd2 b c x y]⟩
lemma zone (c n0 n1 l) (c0 : 0≤ c ∧ c≤ 2) (n : n0+n1=1) (O : ∀ {I J r z}, In 0 I r → In 1 J z → r*r+(z-c)*(z-c)≤ 0.000244140625 → Ok ⟨8*d,r,z,n0,n1,l⟩ I J) (b : Bx r z) (h : r*r+(z-c)*(z-c)≤ 0.000244140625) :
    F0 d r z 0*(r*r)+(F0 d r z 1-F0 d 0 c 1)*(z-c) ≤ (n0*par (8*d)+n1*par (8*d+1)-F0 d r z 2)*(r*r+(z-c)*(z-c)) := by
  obtain ⟨I,J,i,j⟩ := cell H b
  --> I J : ℕ;  i : In 0 I r;  j : In 1 J z
  have w := ((O i j h).2.resolve_left (by dsimp only; linarith)).2.2.2
  obtain ⟨t,t0,t1,e⟩ := mvt d r z 0 c
  --> t : ℝ;  t0 : 0 ≤ t;  t1 : t ≤ 1
  --> e : (r * F0 d r z 0 - 0 * F0 d 0 c 0) * (r - 0) + (F0 d r z 1 - F0 d 0 c 1) * (z - c) = Q2 (pt d (0 + t * (r - 0)) (c + t * (z - c))) (r - 0) (z - c)
  obtain ⟨_,_,_,_⟩ := b; obtain ⟨_,_⟩ := c0
  --> left✝³ : 0 ≤ r;  left✝² : r ≤ 3.625;  left✝¹ : -5 ≤ z;  right✝¹ : z ≤ 7.75;  left✝ : 0 ≤ c
  --> right✝ : c ≤ 2
  obtain ⟨I,J,i,j⟩ := cell H (r := 0+t*(r-0)) (z := c+t*(z-c)) (by clear w e h; /-> ⊢ Bx (0 + t * (r - 0)) (c + t * (z - c)) -/ refine ⟨?_,?_,?_,?_⟩ <;> nlinarith)
  --> i✝ : In 0 I✝ r;  j✝ : In 1 J✝ z;  i : In 0 I (0 + t * (r - 0));  j : In 1 J (c + t * (z - c))
  have p := add_nonneg (mul_self_nonneg r) (mul_self_nonneg (z-c))
  --> p : 0 ≤ r * r + (z - c) * (z - c)
  obtain ⟨-,a,b,-⟩ := (O i j (by linarith [mul_le_mul_of_nonneg_right (mul_le_one₀ t1 t0 t1) p])).2.resolve_left (by dsimp only; /-> ⊢ ¬0 < 0.5 - n0 - n1 -/ linarith)
  --> a : 0 < { o := 8 * d, r := 0 + t * (r - 0), z := c + t * (z - c), n0 := n0, n1 := n1, lam := l }.lam - s11 { o := 8 * d, r := 0 + t * (r - 0), z := c + t * (z - c), n0 := n0, n1 := n1, lam := l }
  have := psd2 a b r (c-z)
  simp only [Q2,s11,s12,Pt.F,pt,F0,add_zero] at this e w ⊢
  --> w : 0 < n0 * par (8 * d) + n1 * par (8 * d + 1) - l - DD (8 * d + 2) 0 0 (r * r) z
  --> ⊢ DD (8 * d) 0 0 (r * r) z * (r * r) + (DD (8 * d + 1) 0 0 (r * r) z - DD (8 * d + 1) 0 0 (0 * 0) c) * (z - c) ≤ (… - DD (8 * d + 2) 0 0 (r * r) z) * (r * r + (z - c) * (z - c))
  simp only [zero_mul,sub_zero,zero_add] at this e ⊢
  --> this : 0 ≤ (l - (DD (8 * d) 0 0 (t * r * (t * r)) (c + t * (z - c)) + 2 * (t * r * (t * r) * DD (8 * d) 1 0 (t * r * (t * r)) (c + t * (z - c))))) * r ^ 2 + 2 * (t * r * (0.5 * DD (8 * d) 0 1 (t * r * (t * r)) (c + t * (z - c)) + DD (8 * d + 1) 1 0 (t * r * (t * r)) (c + t * (z - c)))) * r * (c - z) + (l - DD (8 * d + 1) 0 1 (t * r * (t * r)) (c + t * (z - c))) * (c - z) ^ 2
  --> ⊢ DD (8 * d) 0 0 (r * r) z * (r * r) + (DD (8 * d + 1) 0 0 (r * r) z - DD (8 * d + 1) 0 0 0 c) * (z - c) ≤ …
  linear_combination this+e+mul_nonneg w.le p
lemma kid {n} (h : Has n r z) (c : nd n 2≠0) : Has (nd n 2) r z ∨ Has (nd n 2+1) r z := by
  have k := (H.2.2.2.2.2.1 n h.1).resolve_left c
  --> k : ∀ c < 2, nd n 2 + c < nn ∧ nd (nd n 2 + c) 0 = nd n 0 ∧ nd (nd n 2 + c) 1 = nd n 1 ∧ ∀ x < 2, if nd n 4 = 0 ∧ x = 0 ∨ nd n 4 ≠ 0 ∧ x = 1 then bx (nd n 2 + c) (2 * x) = bx n (2 * x) + (2 * ↑c - 1) * (bx n (2 * x + 1) / 2) ∧ bx (nd n 2 + c) (2 * x + 1) = bx n (2 * x + 1) / 2 else bx (nd n 2 + c) (2 * x) = bx n (2 * x) ∧ bx (nd n 2 + c) (2 * x + 1) = bx n (2 * x + 1)
  obtain ⟨a,b,c,d⟩ := k 0 (by simp); obtain ⟨e,f,g,l⟩ := k 1 (by simp)
  --> a : nd n 2 + 0 < nn;  b : nd (nd n 2 + 0) 0 = nd n 0;  c : nd (nd n 2 + 0) 1 = nd n 1
  --> d : ∀ x < 2, if nd n 4 = 0 ∧ x = 0 ∨ nd n 4 ≠ 0 ∧ x = 1 then bx (nd n 2 + 0) (2 * x) = bx n (2 * x) + (2 * ↑0 - 1) * (bx n (2 * x + 1) / 2) ∧ bx (nd n 2 + 0) (2 * x + 1) = bx n (2 * x + 1) / 2 else bx (nd n 2 + 0) (2 * x) = bx n (2 * x) ∧ bx (nd n 2 + 0) (2 * x + 1) = bx n (2 * x + 1)
  --> e : nd n 2 + 1 < nn;  f : nd (nd n 2 + 1) 0 = nd n 0;  g : nd (nd n 2 + 1) 1 = nd n 1
  --> l : ∀ x < 2, if nd n 4 = 0 ∧ x = 0 ∨ nd n 4 ≠ 0 ∧ x = 1 then bx (nd n 2 + 1) (2 * x) = bx n (2 * x) + (2 * ↑1 - 1) * (bx n (2 * x + 1) / 2) ∧ bx (nd n 2 + 1) (2 * x + 1) = bx n (2 * x + 1) / 2 else bx (nd n 2 + 1) (2 * x) = bx n (2 * x) ∧ bx (nd n 2 + 1) (2 * x + 1) = bx n (2 * x + 1)
  have d0 := d 0 (by simp); have d1 := d 1 (by simp); have l0 := l 0 (by simp); have l1 := l 1 (by simp)
  --> d0 : if nd n 4 = 0 ∧ 0 = 0 ∨ nd n 4 ≠ 0 ∧ 0 = 1 then bx (nd n 2 + 0) (2 * 0) = bx n (2 * 0) + (2 * ↑0 - 1) * (bx n (2 * 0 + 1) / 2) ∧ bx (nd n 2 + 0) (2 * 0 + 1) = bx n (2 * 0 + 1) / 2 else bx (nd n 2 + 0) (2 * 0) = bx n (2 * 0) ∧ bx (nd n 2 + 0) (2 * 0 + 1) = bx n (2 * 0 + 1)
  --> d1 : if nd n 4 = 0 ∧ 1 = 0 ∨ nd n 4 ≠ 0 ∧ 1 = 1 then bx (nd n 2 + 0) (2 * 1) = bx n (2 * 1) + (2 * ↑0 - 1) * (bx n (2 * 1 + 1) / 2) ∧ bx (nd n 2 + 0) (2 * 1 + 1) = bx n (2 * 1 + 1) / 2 else bx (nd n 2 + 0) (2 * 1) = bx n (2 * 1) ∧ bx (nd n 2 + 0) (2 * 1 + 1) = bx n (2 * 1 + 1)
  --> l0 : if nd n 4 = 0 ∧ 0 = 0 ∨ nd n 4 ≠ 0 ∧ 0 = 1 then bx (nd n 2 + 1) (2 * 0) = bx n (2 * 0) + (2 * ↑1 - 1) * (bx n (2 * 0 + 1) / 2) ∧ bx (nd n 2 + 1) (2 * 0 + 1) = bx n (2 * 0 + 1) / 2 else bx (nd n 2 + 1) (2 * 0) = bx n (2 * 0) ∧ bx (nd n 2 + 1) (2 * 0 + 1) = bx n (2 * 0 + 1)
  --> l1 : if nd n 4 = 0 ∧ 1 = 0 ∨ nd n 4 ≠ 0 ∧ 1 = 1 then bx (nd n 2 + 1) (2 * 1) = bx n (2 * 1) + (2 * ↑1 - 1) * (bx n (2 * 1 + 1) / 2) ∧ bx (nd n 2 + 1) (2 * 1 + 1) = bx n (2 * 1 + 1) / 2 else bx (nd n 2 + 1) (2 * 1) = bx n (2 * 1) ∧ bx (nd n 2 + 1) (2 * 1 + 1) = bx n (2 * 1 + 1)
  obtain ⟨-,i,j,p,q⟩ := h
  --> i : In 0 (nd n 0) r;  j : In 1 (nd n 1) z;  p : Bl r (bx n 0) (bx n 1);  q : Bl z (bx n 2) (bx n 3)
  simp only [add_zero] at a b c
  --> a : nd n 2 < nn;  b : nd (nd n 2) 0 = nd n 0;  c : nd (nd n 2) 1 = nd n 1
  by_cases z : nd n 4=0 <;> norm_num [z,← sub_eq_add_neg] at d0 d1 l0 l1 <;> simp only [Has,a,b,c,e,f,g,d0,d1,l0,l1,i,j,p,q,true_and,and_true,p.split,q.split]
lemma aff {n} (h : Has n r z) (d) : ∃ u v : ℝ, |u|≤ 1 ∧ |v|≤ 1 ∧ An u v (8*d) n r z (F0 d r z) := by
  obtain ⟨l,i,j,p,q⟩ := h
  --> l : n < nn;  i : In 0 (nd n 0) r;  j : In 1 (nd n 1) z;  p : Bl r (bx n 0) (bx n 1)
  --> q : Bl z (bx n 2) (bx n 3)
  have c := H.2.2.2.1.2.2.2.2.2 n l
  --> c : ∀ x < 2, gp x (nd n x) < bx n (2 * x) ∧ bx n (2 * x) < gp x (nd n x + 1)
  have i' : In 0 (nd n 0) (bx n 0) := ⟨i.1,(c 0 two_pos).1.le,(c 0 two_pos).2.le⟩
  have j' : In 1 (nd n 1) (bx n 2) := ⟨j.1,(c 1 one_lt_two).1.le,(c 1 one_lt_two).2.le⟩
  have e {x m r} (p : Bl x m r) : ∃ u : ℝ, |u|≤ 1 ∧ x-m=u*r := ⟨(x-m)/r,by rw [abs_div]; exact div_le_one_of_le₀ (le_trans p (le_abs_self _)) (abs_nonneg _),(div_mul_cancel_of_imp fun z => by simpa [Bl,z] using p).symm⟩
  obtain ⟨u,u1,hu⟩ := e p; obtain ⟨v,v1,hv⟩ := e q
  --> u : ℝ;  u1 : |u| ≤ 1;  hu : r - bx n 0 = u * bx n 1;  v : ℝ;  v1 : |v| ≤ 1
  --> hv : z - bx n 2 = v * bx n 3
  refine ⟨u,v,u1,v1,(Bl.c r).cg (by linarith),(Bl.c z).cg (by linarith),fun k => ?_⟩
  --> k : ℕ
  --> ⊢ A2 u v (F0 d r z k) (nm n (8 * d + k)) (nu n (8 * d + k)) (nv n (8 * d + k)) (nw n (8 * d + k))
  have l (a b t : ℝ) := (hasDerivAt_mul_const (x := t) (a-b)).const_add b
  --> l : ∀ (a b t : ℝ), HasDerivAt (fun x => b + x * (a - b)) (a - b) t
  have E (t) := dDD (8*d+k) two_pos two_pos ((l r (bx n 0) t).fun_mul (l r (bx n 0) t)) (l z (bx n 2) t)
  obtain ⟨t,m,e⟩ := exists_hasDerivAt_eq_slope _ _ one_pos (fun t _ => (E t).continuousAt.continuousWithinAt) fun t _ => E t
  --> t : ℝ;  m : t ∈ Set.Ioo 0 1
  have I {x I a b} (p : In x I a) (q : In x I b) : In x I (a+t*(b-a)) := ⟨p.1,(convex_Icc _ _).add_smul_sub_mem p.2 q.2 ⟨m.1.le,m.2.le⟩⟩
  have B {x y r} (p : Bl x y r) : Bl (y+t*(x-y)) y r := by unfold Bl at *; /-> p✝ : |r✝ - bx n 0| ≤ bx n 1;  q : |z - bx n 2| ≤ bx n 3;  e✝ : ∀ {x m r : ℝ}, |x - m| ≤ r → ∃ u, |u| ≤ 1 ∧ x - m = u * r;  p : |x - y| ≤ r  ⊢ |y + t * (x - y) - y| ≤ r -/ grw [add_sub_cancel_left,abs_mul,abs_of_pos m.1,m.2,one_mul,p]
  have f := fld H (I i' i) (I j' j) (B p) (B q) (8*d+k)
  --> f : ∀ (a b : ℕ), Bl (DD (8 * d + k) a b ((bx n 0 + t * (r - bx n 0)) * (bx n 0 + t * (r - bx n 0))) (bx n 2 + t * (z - bx n 2))) (fm (8 * d + k) a b (nd n 0) (nd n 1) (bx n 0) (bx n 2)) (fr (8 * d + k) a b (nd n 0) (nd n 1) (bx n 0) (bx n 1) (bx n 3))
  have z0 := fld H i' j' (.c _) (.c _) (8*d+k) 0 0
  --> z0 : Bl (DD (8 * d + k) 0 0 (bx n 0 * bx n 0) (bx n 2)) (fm (8 * d + k) 0 0 (nd n 0) (nd n 1) (bx n 0) (bx n 2)) (fr (8 * d + k) 0 0 (nd n 0) (nd n 1) (bx n 0) 0 0)
  simp [Bl,fr,sub_eq_zero] at z0
  --> z0 : DD (8 * d + k) 0 0 (bx n 0 * bx n 0) (bx n 2) = fm (8 * d + k) 0 0 (nd n 0) (nd n 1) (bx n 0) (bx n 2)
  have a := mul_le_mul p ((B p).mul (f 1 0)) (abs_nonneg _) ((abs_nonneg _).trans p)
  have b := mul_le_mul q (f 0 1) (abs_nonneg _) ((abs_nonneg _).trans q)
  --> b : |z - bx n 2| * |DD (8 * d + k) 0 1 ((bx n 0 + t * (r - bx n 0)) * (bx n 0 + t * (r - bx n 0))) (bx n 2 + t * (z - bx n 2)) - fm (8 * d + k) 0 1 (nd n 0) (nd n 1) (bx n 0) (bx n 2)| ≤ bx n 3 * fr (8 * d + k) 0 1 (nd n 0) (nd n 1) (bx n 0) (bx n 1) (bx n 3)
  rw [← abs_mul,abs_le] at a b
  simp only [one_mul,zero_mul,add_zero,add_sub_cancel,zero_add,z0] at e
  simp only [A2,Bl,nm,nu,nv,nw,F0,abs_le,hu,hv] at a b e ⊢
  --> e : (u * bx n 1 * (bx n 0 + t * (u * bx n 1)) + (bx n 0 + t * (u * bx n 1)) * (u * bx n 1)) * DD (8 * d + k) 1 0 ((bx n 0 + t * (u * bx n 1)) * (bx n 0 + t * (u * bx n 1))) (bx n 2 + t * (v * bx n 3)) + v * bx n 3 * DD (8 * d + k) 0 1 ((bx n 0 + t * (u * bx n 1)) * (bx n 0 + t * (u * bx n 1))) (bx n 2 + t * (v * bx n 3)) = (DD (8 * d + k) 0 0 (r * r) z - fm (8 * d + k) 0 0 (nd n 0) (nd n 1) (bx n 0) (bx n 2)) / (1 - 0)
  --> ⊢ (long)
  constructor <;> linarith only [a.1,a.2,b.1,b.2,e]
lemma rec2_ok {T sg} (k) : ∀ {a b}, Has a r z → Has b r' z' → rec2 k (8*d) T sg a b = 0 → Pk T r z r' z' (F0 d r z) (F0 d r' z') sg := by
  induction k with
  --> ⊢ ∀ {a b : ℕ}, Has a r z → Has b r' z' → rec2 0 (8 * d) T sg a b = 0 → Pk T r z r' z' (F0 d r z) (F0 d r' z') sg
  | zero => intro _ _ _ _ h; rw [rec2,if_pos rfl] at h; /-> a✝¹ : Has a✝² r z;  a✝ : Has b✝ r' z';  h : 1 = 0 -/ omega
  | succ k ih =>
    --> ih : ∀ {a b : ℕ}, Has a r z → Has b r' z' → rec2 k (8 * d) T sg a b = 0 → Pk T r z r' z' (F0 d r z) (F0 d r' z') sg
    --> ⊢ ∀ {a b : ℕ}, Has a r z → Has b r' z' → rec2 (k + 1) (8 * d) T sg a b = 0 → …
    intro a b p q h
    --> a b : ℕ;  p : Has a r z;  q : Has b r' z';  h : rec2 (k + 1) (8 * d) T sg a b = 0
    rw [rec2,if_neg (by omega)] at h; simp only [Nat.add_sub_cancel] at h; split_ifs at h with c _ n n
    --> c : 0 < pleaf (8 * d) T sg a b ∨ 0 < aleaf (8 * d) T a b;  h : 0 = 0
    · rcases c with c|c; swap
      --> c : 0 < aleaf (8 * d) T a b
      · obtain ⟨u,v,h1,h2,p⟩ := aff H p d; obtain ⟨u',v',h3,h4,q⟩ := aff H q d
        --> u v : ℝ;  h1 : |u| ≤ 1;  h2 : |v| ≤ 1;  p : An u v (8 * d) a r z (F0 d r z);  u' v' : ℝ
        --> h3 : |u'| ≤ 1;  h4 : |v'| ≤ 1;  q : An u' v' (8 * d) b r' z' (F0 d r' z')
        exact aleaf_ok _ _ _ _ _ _ _ _ _ _ _ ⟨u,v,u',v',h1,h2,h3,h4⟩ p q c
      --> c : 0 < pleaf (8 * d) T sg a b
      obtain ⟨-,i,j,p,p'⟩ := p; obtain ⟨-,k,l,q,q'⟩ := q
      --> ih : ∀ {a b : ℕ}, Has a r z → Has b r' z' → rec2 k✝ (8 * d) T sg a b = 0 → …;  i : In 0 (nd a 0) r
      --> j : In 1 (nd a 1) z;  p : Bl r (bx a 0) (bx a 1);  p' : Bl z (bx a 2) (bx a 3);  k : In 0 (nd b 0) r'
      --> l : In 1 (nd b 1) z';  q : Bl r' (bx b 0) (bx b 1);  q' : Bl z' (bx b 2) (bx b 3)
      exact pleaf_ok _ _ _ _ _ _ _ _ _ _ _ p p' (fun _ => fld H i j p p' _ _ _) q q' (fun _ => fld H k l q q' _ _ _) c
    --> c : ¬(0 < pleaf (8 * d) T sg a b ∨ 0 < aleaf (8 * d) T a b);  _ : nd a 3 < nd b 3;  n : ¬nd b 2 = 0
    --> h : rec2 k (8 * d) T sg a (nd b 2) + rec2 k (8 * d) T sg a (nd b 2 + 1) = 0
    · rcases kid H q n with q|q <;> exact ih p q (by omega)
    --> c : ¬(0 < pleaf (8 * d) T sg a b ∨ 0 < aleaf (8 * d) T a b);  _ : ¬nd a 3 < nd b 3;  n : ¬nd a 2 = 0
    --> h : rec2 k (8 * d) T sg (nd a 2) b + rec2 k (8 * d) T sg (nd a 2 + 1) b = 0
    · rcases kid H p n with p|p <;> exact ih p q (by omega)
lemma betw {x t} (h : x<2) (i : In x I r) (j : In x J r') (a : 0≤ t) (b : t≤ 1) : ∃ K, min I J≤ K ∧ K≤ max I J ∧ In x K (r'+t*(r-r')) := by
  obtain ⟨_,i1,i2⟩ := i; obtain ⟨_,j1,j2⟩ := j
  --> left✝¹ : I < nc x;  i1 : gp x I ≤ r;  i2 : r ≤ gp x (I + 1);  left✝ : J < nc x;  j1 : gp x J ≤ r'
  --> j2 : r' ≤ gp x (J + 1)
  obtain ⟨k,p,q,s⟩ := (convex_Icc (gp x (min I J)) (gp x (max I J+1))).add_smul_sub_mem ⟨(gm H h (by omega) (by omega)).trans j1,j2.trans (gm H h (by omega) (by omega))⟩ ⟨(gm H h (by omega) (by omega)).trans i1,i2.trans (gm H h (by omega) (by omega))⟩ ⟨a,b⟩ |> fun m => find (gp x) min_le_max m.1 m.2
  --> k : ℕ;  p : min I J ≤ k;  q : k ≤ max I J
  --> s : gp x k ≤ r' + t • (r - r') ∧ r' + t • (r - r') ≤ gp x (k + 1)
  exact ⟨k,p,q,by omega,s⟩
lemma pair (hd : d<2) (i : In 0 I r) (j : In 1 J z) (k : In 0 K r') (l : In 1 L z') (o : I≤ K) (x : ℝ) (hx : |x| ≤ r*r') (R : ℝ) (R0 : 0≤ R) (e : R^2=r*r+r'*r'-2*x+(z-z')^2) :
    max (F0 d r z 5*F0 d r' z' 5+F0 d r z 6*F0 d r' z' 6+F0 d r z 7*F0 d r' z' 7-0.0001) 0*R^3 ≤ (F0 d r z 2+F0 d r' z' 2+0.00004)*R^2+F0 d r z 0*(r*r-x)+F0 d r' z' 0*(r'*r'-x)+(F0 d r z 1-F0 d r' z' 1)*(z-z') := by
  have h := (H.2.2.2.2.2.2.2.1 J j.1 I i.1 K k.1 L l.1 d hd).resolve_left (by omega)
  --> h : top2 d I J K L = 0
  simp only [top2,Nat.add_eq_zero_iff] at h
  --> h : rec2 60 (8 * d) 1 (cmax d I (min J L) (J - L + (L - J)) (K - I)) (I * nc 1 + J) (K * nc 1 + L) = 0 ∧ rec2 60 (8 * d) (-1) (cmax d I (min J L) (J - L + (L - J)) (K - I)) (I * nc 1 + J) (K * nc 1 + L) = 0
  have S (a b) (h : I≤ a ∧ a≤ K ∧ min J L≤ b ∧ b≤ max J L) : sig d a b ≤ cmax d I (min J L) (J-L+(L-J)) (K-I) := (rmax_ok _ _ _ _ _ (by omega) (by omega)).trans (cmax_ok _ _ _ _ _ _ (by omega) (by omega))
  obtain ⟨t,t0,t1,m⟩ := mvt d r z r' z'
  --> t : ℝ;  t0 : 0 ≤ t;  t1 : t ≤ 1
  --> m : (r * F0 d r z 0 - r' * F0 d r' z' 0) * (r - r') + (F0 d r z 1 - F0 d r' z' 1) * (z - z') = Q2 (pt d (r' + t * (r - r')) (z' + t * (z - z'))) (r - r') (z - z')
  obtain ⟨a,_,_,ha⟩ := betw H (by simp) i k t0 t1
  --> a : ℕ;  left✝¹ : min I K ≤ a;  left✝ : a ≤ max I K;  ha : In 0 a (r' + t * (r - r'))
  obtain ⟨b,_,_,hb⟩ := betw H (by simp) j l t0 t1
  --> b : ℕ;  left✝¹ : min J L ≤ b;  left✝ : b ≤ max J L;  hb : In 1 b (z' + t * (z - z'))
  have s := (sigb H hd ha hb (S _ _ (by omega))).2 (r-r') (z-z')
  --> s : -cmax d I (min J L) (J - L + (L - J)) (K - I) * ((r - r') ^ 2 + (z - z') ^ 2) ≤ Q2 (pt d (r' + t * (r - r')) (z' + t * (z - z'))) (r - r') (z - z')
  have s2 := mul_le_mul_of_nonneg_right (add_le_add (sigb H hd i j (S _ _ (by omega))).1 (sigb H hd k l (S _ _ (by omega))).1) ((abs_nonneg _).trans hx)
  --> s2 : (-cmax d I (min J L) (J - L + (L - J)) (K - I) + -cmax d I (min J L) (J - L + (L - J)) (K - I)) * (r * r') ≤ (F0 d r z 0 + F0 d r' z' 0) * (r * r')
  rw [← m] at s
  --> s : … ≤ (r * F0 d r z 0 - r' * F0 d r' z' 0) * (r - r') + (F0 d r z 1 - F0 d r' z' 1) * (z - z')
  have p := rec2_ok H _ (root H i j) (root H k l) h.1 (by linarith only [s])
  --> p : max (F0 d r z 5 * F0 d r' z' 5 + F0 d r z 6 * F0 d r' z' 6 + F0 d r z 7 * F0 d r' z' 7 - 1e-4) 0 * √((r - 1 * r') * (r - 1 * r') + (z - z') * (z - z')) * ((r - 1 * r') * (r - 1 * r') + (z - z') * (z - z')) ≤ (F0 d r z 2 + F0 d r' z' 2 + 4e-5) * ((r - 1 * r') * (r - 1 * r') + (z - z') * (z - z')) + ((r * F0 d r z 0 - 1 * r' * F0 d r' z' 0) * (r - 1 * r') + (F0 d r z 1 - F0 d r' z' 1) * (z - z'))
  have q := rec2_ok H _ (root H i j) (root H k l) h.2 (by linarith only [s,s2])
  --> q : max (F0 d r z 5 * F0 d r' z' 5 + F0 d r z 6 * F0 d r' z' 6 + F0 d r z 7 * F0 d r' z' 7 - 1e-4) 0 * √((r - -1 * r') * (r - -1 * r') + (z - z') * (z - z')) * ((r - -1 * r') * (r - -1 * r') + (z - z') * (z - z')) ≤ (F0 d r z 2 + F0 d r' z' 2 + 4e-5) * ((r - -1 * r') * (r - -1 * r') + (z - z') * (z - z')) + ((r * F0 d r z 0 - -1 * r' * F0 d r' z' 0) * (r - -1 * r') + (F0 d r z 1 - F0 d r' z' 1) * (z - z'))
  generalize F0 d r z 5*_+_+_-_ = κ at p q ⊢
  --> κ : ℝ;  p : max κ 0 * … * … ≤ …;  q : max κ 0 * … * … ≤ …  ⊢ max κ 0 * R ^ 3 ≤ …
  have T (a b : ℝ) : max κ 0*(3/2*R*(a*a+b*b)-R^3/2) ≤ max κ 0*√(a*a+b*b)*(a*a+b*b) := by
    obtain ⟨y,y0,e⟩ : ∃ y, 0≤ y ∧ y^2=a*a+b*b := ⟨_,Real.sqrt_nonneg _,Real.sq_sqrt (add_nonneg (mul_self_nonneg _) (mul_self_nonneg _))⟩
    rw [← e,Real.sqrt_sq y0]; /-> ⊢ max κ 0 * (3 / 2 * R * y ^ 2 - R ^ 3 / 2) ≤ max κ 0 * y * y ^ 2 -/ linarith only [show 0≤ max κ 0*(y-R)^2*(2*y+R) by positivity]
  replace p := (T _ _).trans p; replace q := (T _ _).trans q
  --> p : max κ 0 * (3 / 2 * R * … - R ^ 3 / 2) ≤ …;  q : max κ 0 * (3 / 2 * R * … - R ^ 3 / 2) ≤ …
  rcases le_total 0 (2*(F0 d r z 2+F0 d r' z' 2+0.00004)+F0 d r z 0+F0 d r' z' 0-3*max κ 0*R) with c|c
  --> c : 0 ≤ 2 * (F0 d r z 2 + F0 d r' z' 2 + 4e-5) + F0 d r z 0 + F0 d r' z' 0 - 3 * max κ 0 * R
  · linear_combination p+mul_le_mul_of_nonneg_left (abs_le.1 hx).2 c+(3/2*R*max κ 0-(F0 d r z 2+F0 d r' z' 2+0.00004))*e
  --> c : 2 * (F0 d r z 2 + F0 d r' z' 2 + 4e-5) + F0 d r z 0 + F0 d r' z' 0 - 3 * max κ 0 * R ≤ 0
  · linear_combination q+mul_le_mul_of_nonpos_left (abs_le.1 hx).1 c+(3/2*R*max κ 0-(F0 d r z 2+F0 d r' z' 2+0.00004))*e
end W
end
end

-- Module Lift
section
noncomputable section
namespace W
open Numerics QM
set_option maxHeartbeats 1000000
def ss (y : Space) := y 0^2+y 1^2
def rh (y : Space) := √(ss y)
lemma rh2 (y) : rh y*rh y = ss y := Real.mul_self_sqrt (by unfold ss; /-> ⊢ 0 ≤ y.ofLp 0 ^ 2 + y.ofLp 1 ^ 2 -/ positivity)
lemma rh0 (y) : 0≤ rh y := Real.sqrt_nonneg _
def LL (d k a b : ℕ) (y : Space) := DD (8*d+k) a b (ss y) (y 2)
lemma FL (d y k) : F0 d (rh y) (y 2) k = LL d k 0 0 y := by rw [F0,rh2,LL]
lemma FP (d y n m l k a b) : Pt.F ⟨8*d,rh y,y 2,n,m,l⟩ k a b = LL d k a b y := by simp only [Pt.F,rh2,LL]
@[fun_prop] lemma cLL (d k a b) (p : a<2) (q : b<2) : ContDiff ℝ 1 (LL d k a b) := by
  unfold LL DD ss
  --> ⊢ ContDiff ℝ 1 fun y => ∑ i ∈ Finset.range (nb 0), bs 0 i a (y.ofLp 0 ^ 2 + y.ofLp 1 ^ 2) * ∑ j ∈ Finset.range (nb 1), bs 1 j b (y.ofLp 2) * cc (8 * d + k) i j
  exact .sum fun i _ => ((cbs _ _ p).comp (by fun_prop)).mul (.sum fun j _ => ((cbs _ _ q).comp (by fun_prop)).mul contDiff_const)
@[fun_prop] lemma dLL (d k a b) (p : a<2) (q : b<2) : Differentiable ℝ (LL d k a b) := (cLL d k a b p q).differentiable (by simp)
lemma pLL (d k a b j y) (p : a<2) (q : b<2) : pd (unit j) (LL d k a b) y = if j=2 then LL d k a (b+1) y else 2*y j*LL d k (a+1) b y := by
  apply pd_of_line (dLL _ _ _ _ p q _)
  --> ⊢ HasDerivAt (fun t => LL d k a b (y + t • unit j)) (if j = 2 then LL d k a (b + 1) y else 2 * y.ofLp j * LL d k (a + 1) b y) 0
  have l (i) := (hasDerivAt_mul_const (x := (0:ℝ)) (unit j i)).const_add (y i)
  --> l : ∀ (i : Fin 3), HasDerivAt (fun x => y.ofLp i + x * (unit j).ofLp i) ((unit j).ofLp i) 0
  refine (dDD (8*d+k) p q (((l 0).fun_pow 2).fun_add ((l 1).fun_pow 2)) (l 2)).congr_deriv ?_
  fin_cases j <;> simp [unit,LL,ss]
def vc (d p q : ℕ) (j : Fin 3) (y : Space) := if j=2 then LL d q 0 0 y else y j*LL d p 0 0 y
lemma cvc (d p q j) : ContDiff ℝ 1 (vc d p q j) := by unfold vc; /-> ⊢ ContDiff ℝ 1 fun y => if j = 2 then LL d q 0 0 y else y.ofLp j * LL d p 0 0 y -/ split_ifs <;> fun_prop (disch := omega)
macro "ds" : tactic => `(tactic| first | omega | fun_prop (disch := omega))
lemma pvc (d p q j k y) : pd (unit k) (vc d p q j) y = if j=2 then pd (unit k) (LL d q 0 0) y else (if j=k then 1 else 0)*LL d p 0 0 y+y j*pd (unit k) (LL d p 0 0) y := by
  unfold vc; /-> ⊢ pd (unit k) (fun y => if j = 2 then LL d q 0 0 y else y.ofLp j * LL d p 0 0 y) y = … -/ by_cases h : j=2 <;> simp (disch := ds) only [h,if_true,if_false,pd_mul,pd_coord]
def vv (d : ℕ) (y : Space) : Space := .toLp 2 fun j => vc d 0 1 j y
lemma cvv (d) : ContDiff ℝ 1 (vv d) := contDiff_euclidean.2 (cvc d 0 1)
lemma Av (d k j y) : A (vv d) k j y = pd (unit k) (vc d 0 1 j) y :=
  (pd_of_hasFDerivAt ((EuclideanSpace.proj j).hasFDerivAt.comp y ((cvv d).differentiable (by simp) y).hasFDerivAt)).symm
lemma Dvv (d) : Dv (vv d) = fun y => 2*LL d 0 0 0 y+2*(y 0*y 0+y 1*y 1)*LL d 0 1 0 y+LL d 1 0 1 y := by
  ext y; simp [Dv,Fin.sum_univ_three,Av,pvc,pLL]; /-> y : Space  ⊢ LL d 0 0 0 y + y.ofLp 0 * (2 * y.ofLp 0 * LL d 0 1 0 y) + (LL d 0 0 0 y + y.ofLp 1 * (2 * y.ofLp 1 * LL d 0 1 0 y)) = … -/ ring
lemma n2 (a b : Space) : ‖a-b‖^2 = (a 0-b 0)^2+(a 1-b 1)^2+(a 2-b 2)^2 := by simp [EuclideanSpace.norm_sq_eq,Fin.sum_univ_three]
lemma in3 (a b : Space) : inner ℝ a b = a 0*b 0+a 1*b 1+a 2*b 2 := by simp [PiLp.inner_apply,Fin.sum_univ_three,mul_comm]
def gg (y : Space) := max (ss y-13.140625) (max (-5-y 2) (y 2-7.75))
lemma gB {y} (h : gg y≤ 0) : Bx (rh y) (y 2) := by
  simp only [gg,max_le_iff,← rh2] at h; /-> h : rh y * rh y - 13.140625 ≤ 0 ∧ -5 - y.ofLp 2 ≤ 0 ∧ y.ofLp 2 - 7.75 ≤ 0 -/ exact ⟨rh0 _,by nlinarith [h.1],by linarith [h.2.1],by linarith [h.2.2]⟩
lemma ism2 {t x : ℝ} (p : 0< t) (h : t≤ x) : ism t x*ism t x = 1/x := by rw [ism,max_eq_left h,div_mul_div_comm,Real.mul_self_sqrt (by linarith),one_mul]
lemma exb {X r x w b c z n : ℝ} (hX : 3.7≤ X) (hr : r≤ 3.625) (hx : |x|≤ r) (n0 : 0≤ n) (e : n^2=r*r-2*X*x+X*X+z*z) :
    let q := fun d => ism 0.001 (d*d+z*z)
    let M := max (w+q (r-X)*q (r-X)*(b*(r*(r-X))+c*z)) (w+q (r+X)*q (r+X)*(b*(r*(r+X))+c*z))
    w*(1/n)+(b*(r*r-X*x)+c*z)/n^3 ≤ max (q (r-X)*M) (q (r+X)*M) := by
  intro q M
  --> q : ℝ → ℝ;  M : ℝ
  --> ⊢ w * (1 / n) + (b * (r * r - X * x) + c * z) / n ^ 3 ≤ max (q (r - X) * M) (q (r + X) * M)
  obtain ⟨x1,x2⟩ := abs_le.1 hx
  --> x1 : -r ≤ x;  x2 : x ≤ r
  have a : 0.001≤(r-X)*(r-X)+z*z := by linarith [sq_nonneg z,sq_nonneg (X-r-0.07)]
  have l : (r-X)*(r-X)+z*z≤ n^2 := by nlinarith
  have u : n^2≤(r+X)*(r+X)+z*z := by nlinarith
  have np : 0< n := lt_of_le_of_ne n0 (by rintro rfl; /-> n0 : 0 ≤ 0;  e : 0 ^ 2 = r * r - 2 * X * x + X * X + z * z;  l : (r - X) * (r - X) + z * z ≤ 0 ^ 2;  u : 0 ^ 2 ≤ (r + X) * (r + X) + z * z  ⊢ False -/ linarith)
  have m1 : _≤ M := le_max_left _ _
  --> m1 : w + q (r - X) * q (r - X) * (b * (r * (r - X)) + c * z) ≤ M
  have m2 : _≤ M := le_max_right _ _
  --> m2 : w + q (r + X) * q (r + X) * (b * (r * (r + X)) + c * z) ≤ M
  clear_value M
  simp only [q] at m1 m2 ⊢
  --> m1 : w + ism 1e-3 ((r - X) * (r - X) + z * z) * ism 1e-3 ((r - X) * (r - X) + z * z) * (b * (r * (r - X)) + c * z) ≤ M
  --> m2 : w + ism 1e-3 ((r + X) * (r + X) + z * z) * ism 1e-3 ((r + X) * (r + X) + z * z) * (b * (r * (r + X)) + c * z) ≤ M
  --> ⊢ … ≤ max (ism 1e-3 ((r - X) * (r - X) + z * z) * M) (ism 1e-3 ((r + X) * (r + X) + z * z) * M)
  rw [ism2 (by norm_num) (by linarith),← le_sub_iff_add_le',one_div_mul_eq_div,div_le_iff₀ (by linarith)] at m1 m2
  --> m1 : b * (r * (r - X)) + c * z ≤ (M - w) * ((r - X) * (r - X) + z * z)
  --> m2 : b * (r * (r + X)) + c * z ≤ (M - w) * ((r + X) * (r + X) + z * z)
  have k : b*(r*r-X*x)+c*z ≤ (M-w)*n^2 := by
    rw [e]; rcases le_total 0 (X*(2*(M-w)-b)) with h|h
    --> h : 0 ≤ X * (2 * (M - w) - b)
    --> ⊢ b * (r * r - X * x) + c * z ≤ (M - w) * (r * r - 2 * X * x + X * X + z * z)
    · linarith [mul_le_mul_of_nonneg_left x2 h]
    --> h : X * (2 * (M - w) - b) ≤ 0
    --> ⊢ b * (r * r - X * x) + c * z ≤ (M - w) * (r * r - 2 * X * x + X * X + z * z)
    · linarith [mul_le_mul_of_nonpos_left x1 h]
  grw [k]; rw [show w*(1/n)+(M-w)*n^2/n^3 = 1/√(n^2)*M by rw [Real.sqrt_sq n0]; field_simp; /-> ⊢ w + (M - w) = M -/ ring]
  --> ⊢ 1 / √(n ^ 2) * M ≤ max (ism 1e-3 ((r - X) * (r - X) + z * z) * M) (ism 1e-3 ((r + X) * (r + X) + z * z) * M)
  unfold ism; rcases le_total 0 M with h|h
  --> h : 0 ≤ M
  --> ⊢ 1 / √(n ^ 2) * M ≤ max (1 / √(max ((r - X) * (r - X) + z * z) 1e-3) * M) (1 / √(max ((r + X) * (r + X) + z * z) 1e-3) * M)
  · apply le_max_of_le_left; gcongr 1/√?_*_; /-> ⊢ max ((r - X) * (r - X) + z * z) 1e-3 ≤ n ^ 2 -/ exact max_le l (by linarith)
  --> h : M ≤ 0
  --> ⊢ 1 / √(n ^ 2) * M ≤ max (1 / √(max ((r - X) * (r - X) + z * z) 1e-3) * M) (1 / √(max ((r + X) * (r + X) + z * z) 1e-3) * M)
  · refine le_max_of_le_right (mul_le_mul_of_nonpos_right ?_ h); gcongr 1/√?_; /-> ⊢ n ^ 2 ≤ max ((r + X) * (r + X) + z * z) 1e-3 -/ exact le_max_of_le_left u
lemma zn2 {n} (h : 0≤ n) : z2 (n^2) = zn n := by
  simp only [z2,zn,show (0.000244140625:ℝ)=(1/64)^2 by norm_num,sq_le_sq₀ h (by norm_num : (0:ℝ)≤ 1/64)]
lemma hyb {n e w S C : ℝ} (h : 0≤ n) (q : e=n^2) (k : e≤ 0.000244140625 → S≤(C-w)*e) : w*(1/n)+S/n^3 ≤ zn n*C*(1/n)+(1-zn n)*(ism 0.000244 e*(w+ism 0.000244 e*ism 0.000244 e*S)) := by
  subst q; rw [← zn2 h,z2]; split_ifs with c
  --> k : n ^ 2 ≤ 244140625e-12 → S ≤ (C - w) * n ^ 2;  c : n ^ 2 ≤ 244140625e-12
  --> ⊢ w * (1 / n) + S / n ^ 3 ≤ 1 * C * (1 / n) + (1 - 1) * (ism 244e-6 (n ^ 2) * (w + ism 244e-6 (n ^ 2) * ism 244e-6 (n ^ 2) * S))
  · grw [k c]; by_cases z : n=0
    --> z : n = 0  ⊢ w * (1 / n) + (C - w) * n ^ 2 / n ^ 3 ≤ …
    · simp [z]
    --> z : ¬n = 0  ⊢ w * (1 / n) + (C - w) * n ^ 2 / n ^ 3 ≤ …
    apply le_of_eq; field_simp; /-> ⊢ w + (C - w) = C + n * (1 - 1) * ism 244e-6 (n ^ 2) * (w + ism 244e-6 (n ^ 2) ^ 2 * S) -/ ring
  --> k : n ^ 2 ≤ 244140625e-12 → S ≤ (C - w) * n ^ 2;  c : ¬n ^ 2 ≤ 244140625e-12
  --> ⊢ w * (1 / n) + S / n ^ 3 ≤ 0 * C * (1 / n) + (1 - 0) * (ism 244e-6 (n ^ 2) * (w + ism 244e-6 (n ^ 2) * ism 244e-6 (n ^ 2) * S))
  · rw [ism,max_eq_left (by linarith),Real.sqrt_sq h]; apply le_of_eq; /-> ⊢ w * (1 / n) + S / n ^ 3 = 0 * C * (1 / n) + (1 - 0) * (1 / n * (w + 1 / n * (1 / n) * S)) -/ ring
lemma psd3 {P I J} (h : Ok P I J) (x y u : ℝ) : 0≤ Q2 P x y+kk P*(x^2+y^2)+2*u*(g1 P*x+g2 P*y)+UU P*u^2 := by
  obtain ⟨⟨a,b,c,-⟩,-⟩ := h
  --> a : 0 < s11 P + kk P - 1e-7;  b : 0 < a2 P - 1e-7;  c : 0 < a3 P
  have k {a : ℝ} (h : 0< a-0.0000001) (g x : ℝ) : 0≤ a*x^2+2*g*x+ism 0.0000001 a*ism 0.0000001 a*g^2 := by
    have : 0< a := by linarith
    rw [ism2 (by norm_num) (by linarith)]; field_simp; /-> ⊢ 0 * a ≤ a * x * (a * x + 2 * g) + g ^ 2 -/ linarith [sq_nonneg (a*x+g)]
  have p := k a (s12 P*y+g1 P*u) x
  --> p : 0 ≤ (s11 P + kk P) * x ^ 2 + 2 * (s12 P * y + g1 P * u) * x + ism 1e-7 (s11 P + kk P) * ism 1e-7 (s11 P + kk P) * (s12 P * y + g1 P * u) ^ 2
  have q := k b ((g2 P-ism 0.0000001 (s11 P+kk P)*ism 0.0000001 (s11 P+kk P)*s12 P*g1 P)*u) y
  --> q : 0 ≤ a2 P * y ^ 2 + 2 * ((g2 P - ism 1e-7 (s11 P + kk P) * ism 1e-7 (s11 P + kk P) * s12 P * g1 P) * u) * y + ism 1e-7 (a2 P) * ism 1e-7 (a2 P) * ((g2 P - ism 1e-7 (s11 P + kk P) * ism 1e-7 (s11 P + kk P) * s12 P * g1 P) * u) ^ 2
  simp only [a3,a2,Q2] at c q ⊢; linear_combination p+q+u^2*c.le
def cuz (d : ℕ) (y : Space) := zn ‖y-R 2‖*par (8*d)+zn ‖y-R 3‖*par (8*d+1)
def VV (d : ℕ) (y : Space) := 2*(LL d 3 0 0 y+ss y*LL d 3 1 0 y)+LL d 4 0 1 y+par (8*d+5)+par (8*d+4)*LL d 5 0 0 y-(LL d 5 0 0 y^2+LL d 6 0 0 y^2+LL d 7 0 0 y^2)/2-160*cuz d y+
  zn ‖y-R 2‖*par (8*d)*co y (R 2)+zn ‖y-R 3‖*par (8*d+1)*co y (R 3)-∑ a, ZZ a*(LL d 2 0 0 y*co y (R a)+sec (vv d) y (R a))
def QQ (d : ℕ) (y : Space) (u x t z : ℝ) := let F := fun k a b => LL d k a b y
  let k := F 2 0 0/2+0.000005-cuz d y/256
  (F 0 0 0+k)*t+2*F 0 1 0*x^2+(F 0 0 1+2*F 1 1 0)*x*z+(F 1 0 1+k)*z^2+2*u*((2*F 0 1 0+ss y*F 0 2 0+(F 1 1 1+F 2 1 0)/2+F 3 0 0)*x+((F 0 0 1+ss y*F 0 1 1)/2+(F 1 0 2+F 2 0 1)/4+F 4 0 0)*z)+VV d y*u^2
lemma d2 (y) : rh y*rh y+y 2*y 2 = ‖y-R 2‖^2 := by simp [rh2,n2,R,RR,ss]; /-> ⊢ y.ofLp 2 * y.ofLp 2 = y.ofLp 2 ^ 2 -/ ring
lemma d3 (y) : rh y*rh y+(y 2-1.66)*(y 2-1.66) = ‖y-R 3‖^2 := by simp [rh2,n2,R,RR,ss]; /-> ⊢ (y.ofLp 2 - 1.66) * (y.ofLp 2 - 1.66) = (y.ofLp 2 - 1.66) ^ 2 -/ ring
variable (H : Spl.Facts) {d : ℕ} {y : Space}
include H
lemma L0' (h : 0≤ gg y) (d k a b) : LL d k a b y = 0 := DD0 H (by simpa only [gg,le_max_iff,sub_nonneg] using h) _ _ _
lemma v0 (h : 0≤ gg y) (d) : vv d y = 0 := by ext; /-> i✝ : Fin 3  ⊢ (vv d y).ofLp i✝ = WithLp.ofLp 0 i✝ -/ simp [vv,vc,L0' H h]
omit H in
lemma cs {X : Type} [Zero X] {f : Space → X} (h : ∀ y, 0≤ gg y → f y=0) : HasCompactSupport f := .intro (isCompact_closedBall 0 20) fun y m => h y <| by
  --> ⊢ 0 ≤ gg y
  contrapose! m; obtain ⟨a,b,c⟩ : _ ∧ _ ∧ _ := by simpa only [gg,max_lt_iff,ss] using m
  --> m : gg y < 0;  a : y.ofLp 0 ^ 2 + y.ofLp 1 ^ 2 - 13.140625 < 0;  b : -5 - y.ofLp 2 < 0
  --> c : y.ofLp 2 - 7.75 < 0  ⊢ y ∈ Metric.closedBall 0 20
  have := n2 y 0; simp at this ⊢; /-> this : ‖y‖ ^ 2 = y.ofLp 0 ^ 2 + y.ofLp 1 ^ 2 + y.ofLp 2 ^ 2  ⊢ ‖y‖ ≤ 20 -/ nlinarith
lemma vR (d) : vv d (R 0)=0 ∧ vv d (R 1)=0 ∧ vv d (R 2)=0 ∧ vv d (R 3) = !₂[0,0,dd d] := by
  refine ⟨v0 H (le_max_of_le_left (by norm_num [ss,R,RR])) d,v0 H (le_max_of_le_left (by norm_num [ss,R,RR])) d,?_,?_⟩ <;> ext j <;> fin_cases j <;> simp [vv,vc,LL,ss,R,RR,DDz H,dd]
lemma wpos (hd : d<2) (y) : 0≤ LL d 2 0 0 y+0.00002 := by
  rcases le_total 0 (gg y) with h|h
  --> h : 0 ≤ gg y
  · rw [L0' H h]; /-> ⊢ 0 ≤ 0 + 2e-5 -/ norm_num
  --> h : gg y ≤ 0
  obtain ⟨I,J,i,j⟩ := cell H (gB h)
  --> I J : ℕ;  i : In 0 I (rh y);  j : In 1 J (y.ofLp 2)
  obtain ⟨l,o⟩ := okk H hd i j
  --> l : ℝ
  --> o : Ok { o := 8 * d, r := rh y, z := y.ofLp 2, n0 := z2 (rh y * rh y + y.ofLp 2 * y.ofLp 2), n1 := z2 (rh y * rh y + (y.ofLp 2 - 1.66) * (y.ofLp 2 - 1.66)), lam := l } I J
  simpa only [FP] using o.1.2.2.2.2.1.le
def K2 (d : ℕ) (a b : Space) := max (LL d 5 0 0 a*LL d 5 0 0 b+LL d 6 0 0 a*LL d 6 0 0 b+LL d 7 0 0 a*LL d 7 0 0 b-0.0001) 0*‖a-b‖^3 ≤ (LL d 2 0 0 a+LL d 2 0 0 b+0.00004)*‖a-b‖^2+inner ℝ (a-b) (vv d a-vv d b)
omit H in
lemma K2.symm {a b} (h : K2 d a b) : K2 d b a := by
  simp only [K2,in3,PiLp.sub_apply,norm_sub_rev b,mul_comm (LL _ _ _ _ b)] at h ⊢; linarith
lemma kin2 (hd : d<2) {a b} (p : gg a≤ 0) (q : gg b≤ 0) : K2 d a b := by
  obtain ⟨I,J,i,j⟩ := cell H (gB p); obtain ⟨K,L,k,l⟩ := cell H (gB q)
  --> I J : ℕ;  i : In 0 I (rh a);  j : In 1 J (a.ofLp 2);  K L : ℕ;  k : In 0 K (rh b)
  --> l : In 1 L (b.ofLp 2)
  wlog o : I≤ K generalizing a b I J K L
  --> this : ∀ {a b : Space}, gg a ≤ 0 → gg b ≤ 0 → ∀ (I J : ℕ), In 0 I (rh a) → In 1 J (a.ofLp 2) → ∀ (K L : ℕ), In 0 K (rh b) → In 1 L (b.ofLp 2) → I ≤ K → K2 d a b
  --> o : ¬I ≤ K
  · exact (this q p K L k l I J i j (by omega)).symm
  --> o : I ≤ K
  have := pair H hd i j k l o (a 0*b 0+a 1*b 1) (abs_le_of_sq_le_sq (by rw [mul_pow,sq (rh a),sq (rh b),rh2,rh2,ss,ss]; linarith [sq_nonneg (a 0*b 1-a 1*b 0)]) (mul_nonneg (rh0 _) (rh0 _))) ‖a-b‖ (norm_nonneg _) (by simp only [n2,rh2,ss]; /-> ⊢ (a.ofLp 0 - b.ofLp 0) ^ 2 + (a.ofLp 1 - b.ofLp 1) ^ 2 + (a.ofLp 2 - b.ofLp 2) ^ 2 = a.ofLp 0 ^ 2 + a.ofLp 1 ^ 2 + (b.ofLp 0 ^ 2 + b.ofLp 1 ^ 2) - 2 * (a.ofLp 0 * b.ofLp 0 + a.ofLp 1 * b.ofLp 1) + (a.ofLp 2 - b.ofLp 2) ^ 2 -/ ring)
  simp only [FL,rh2,ss] at this; simp [K2,in3,vv,vc]; linarith
lemma k2 (hd : d<2) (a b) : K2 d a b := by
  have ep : (0:ℝ)≤ 0.0001 := by norm_num
  wlog o : gg a≤ gg b generalizing a b
  --> this : ∀ (a b : Space), gg a ≤ gg b → K2 d a b;  o : ¬gg a ≤ gg b
  · exact (this b a (le_of_not_ge o)).symm
  --> o : gg a ≤ gg b
  rcases le_total (gg b) 0 with q|q
  --> q : gg b ≤ 0
  · exact kin2 H hd (o.trans q) q
  --> q : 0 ≤ gg b
  rcases le_or_gt 0 (gg a) with p|p
  --> p : 0 ≤ gg a
  · simp [K2,ep,L0' H p,L0' H q,v0 H p,v0 H q]; /-> ⊢ 0 ≤ 4e-5 * ‖a - b‖ ^ 2 -/ positivity
  --> p : gg a < 0
  obtain ⟨t,⟨t0,t1⟩,e⟩ := intermediate_value_Ioc (f := fun t : ℝ => gg (a-t•(a-b))) zero_le_one (by unfold gg ss; fun_prop) (a := 0) (show (0:ℝ) ∈ _ by simp [p,q])
  --> t : ℝ;  e : (fun t => gg (a - t • (a - b))) t = 0;  t0 : 0 < t;  t1 : t ≤ 1
  have k := kin2 H hd p.le e.le
  --> k : K2 d a (a - t • (a - b))
  simp [K2,ep,L0' H e.ge,v0 H e.ge,L0' H q,v0 H q,norm_smul,abs_of_pos t0,inner_smul_left] at k ⊢
  --> k : 0 ≤ (LL d 2 0 0 a + 4e-5) * (t * ‖a - b‖) ^ 2 + t * inner ℝ (a - b) (vv d a)
  --> ⊢ 0 ≤ (LL d 2 0 0 a + 4e-5) * ‖a - b‖ ^ 2 + inner ℝ (a - b) (vv d a)
  have w : 0≤ LL d 2 0 0 a+0.00004 := by linarith [wpos H hd a]
  have := sub_nonneg.2 t1
  --> this : 0 ≤ 1 - t
  exact nonneg_of_mul_nonneg_right (by linarith [show 0≤ t*(1-t)*‖a-b‖^2*(LL d 2 0 0 a+0.00004) by positivity]) t0
lemma inside (hd : d<2) (h : gg y≤ 0) (u x t z) (l : x^2≤ t) : 0≤ QQ d y u (rh y*x) t z := by
  have B := gB h
  --> B : Bx (rh y) (y.ofLp 2)
  obtain ⟨I,J,i,j⟩ := cell H B
  --> I J : ℕ;  i : In 0 I (rh y);  j : In 1 J (y.ofLp 2)
  obtain ⟨m,o⟩ := okk H hd i j
  --> m : ℝ
  --> o : Ok { o := 8 * d, r := rh y, z := y.ofLp 2, n0 := z2 (rh y * rh y + y.ofLp 2 * y.ofLp 2), n1 := z2 (rh y * rh y + (y.ofLp 2 - 1.66) * (y.ofLp 2 - 1.66)), lam := m } I J
  rw [d2,d3,zn2 (norm_nonneg _),zn2 (norm_nonneg _)] at o
  --> o : Ok { o := 8 * d, r := rh y, z := y.ofLp 2, n0 := zn ‖y - R 2‖, n1 := zn ‖y - R 3‖, lam := m } I J
  have U : UU ⟨8*d,rh y,y 2,zn ‖y-R 2‖,zn ‖y-R 3‖,m⟩ ≤ VV d y := by
    have hx : |y 0|≤ rh y := Real.abs_le_sqrt (by simp [ss,sq_nonneg])
    have e1 := exb (X := 3.734) (w := LL d 2 0 0 y) (b := LL d 0 0 0 y) (c := LL d 1 0 0 y) (z := y 2-0.585) (by norm_num) B.2.1 hx (norm_nonneg (y-R 1)) (by simp [n2,R,RR,rh2,ss]; /-> ⊢ (y.ofLp 0 - 3.734) ^ 2 + y.ofLp 1 ^ 2 + (y.ofLp 2 - 0.585) ^ 2 = y.ofLp 0 ^ 2 + y.ofLp 1 ^ 2 - 2 * 3.734 * y.ofLp 0 + 3.734 * 3.734 + (y.ofLp 2 - 0.585) * (y.ofLp 2 - 0.585) -/ ring)
    have e0 := exb (X := 6.793) (w := LL d 2 0 0 y) (b := LL d 0 0 0 y) (c := LL d 1 0 0 y) (z := y 2+3.251) (by norm_num) B.2.1 hx (norm_nonneg (y-R 0)) (by simp [n2,R,RR,rh2,ss]; /-> ⊢ (y.ofLp 0 - 6.793) ^ 2 + y.ofLp 1 ^ 2 + (y.ofLp 2 + 3.251) ^ 2 = y.ofLp 0 ^ 2 + y.ofLp 1 ^ 2 - 2 * 6.793 * y.ofLp 0 + 6.793 * 6.793 + (y.ofLp 2 + 3.251) * (y.ofLp 2 + 3.251) -/ ring)
    have z0 := zone H 0 1 0 _ (by norm_num) (by simp) (fun i j h => ok0 H hd i j (by simpa using h)) B
    --> z0 : rh y * rh y + (y.ofLp 2 - 0) * (y.ofLp 2 - 0) ≤ 244140625e-12 → F0 d (rh y) (y.ofLp 2) 0 * (rh y * rh y) + (F0 d (rh y) (y.ofLp 2) 1 - F0 d 0 0 1) * (y.ofLp 2 - 0) ≤ (1 * par (8 * d) + 0 * par (8 * d + 1) - F0 d (rh y) (y.ofLp 2) 2) * (rh y * rh y + (y.ofLp 2 - 0) * (y.ofLp 2 - 0))
    have z1 := zone H 1.66 0 1 _ (by norm_num) (by simp) (ok1 H hd) B
    --> z1 : rh y * rh y + (y.ofLp 2 - 1.66) * (y.ofLp 2 - 1.66) ≤ 244140625e-12 → F0 d (rh y) (y.ofLp 2) 0 * (rh y * rh y) + (F0 d (rh y) (y.ofLp 2) 1 - F0 d 0 1.66 1) * (y.ofLp 2 - 1.66) ≤ (0 * par (8 * d) + 1 * par (8 * d + 1) - F0 d (rh y) (y.ofLp 2) 2) * (rh y * rh y + (y.ofLp 2 - 1.66) * (y.ofLp 2 - 1.66))
    simp only [FL,sub_zero,show F0 d 0 0 1=0 by simp [F0,DDz H],show F0 d 0 1.66 1=dd d by simp [F0,dd]] at z0 z1
    --> z0 : rh y * rh y + y.ofLp 2 * y.ofLp 2 ≤ 244140625e-12 → LL d 0 0 0 y * (rh y * rh y) + LL d 1 0 0 y * y.ofLp 2 ≤ (… - LL d 2 0 0 y) * (rh y * rh y + y.ofLp 2 * y.ofLp 2)
    --> z1 : … → LL d 0 0 0 y * (rh y * rh y) + (LL d 1 0 0 y - dd d) * (y.ofLp 2 - 1.66) ≤ (… - LL d 2 0 0 y) * …
    have e2 := hyb (norm_nonneg _) (d2 y) z0
    have e3 := hyb (norm_nonneg _) (d3 y) z1
    simp only [UU,VV,cuz,hy0,hy1,ex0,ex1,FP,show 8*d/8=d by omega,add_zero,Fin.sum_univ_four,sec,co,vR H,rh2,in3,ss] at e0 e1 e2 e3 ⊢
    simp only [ZZ,R,RR,Matrix.cons_val,PiLp.sub_apply,PiLp.zero_apply,vv,vc,Fin.reduceEq,if_true,if_false] at e0 e1 e2 e3 ⊢
    linear_combination 4*e0+3*e1+e2+e3
  have p := psd3 o x z u
  have q := mul_le_mul_of_nonneg_left l o.1.2.2.2.1.le
  --> q : ({ o := 8 * d, r := rh y, z := y.ofLp 2, n0 := zn ‖y - R 2‖, n1 := zn ‖y - R 3‖, lam := m }.F 0 0 0 + kk { o := 8 * d, r := rh y, z := y.ofLp 2, n0 := zn ‖y - R 2‖, n1 := zn ‖y - R 3‖, lam := m }) * x ^ 2 ≤ ({ o := 8 * d, r := rh y, z := y.ofLp 2, n0 := zn ‖y - R 2‖, n1 := zn ‖y - R 3‖, lam := m }.F 0 0 0 + kk { o := 8 * d, r := rh y, z := y.ofLp 2, n0 := zn ‖y - R 2‖, n1 := zn ‖y - R 3‖, lam := m }) * t
  simp only [Q2,s11,s12,kk,g1,g2,FP,QQ,cuz,← rh2,add_zero] at p q ⊢
  --> q : (LL d 0 0 0 y + (0.5 * LL d 2 0 0 y + 5e-6 - 390625e-8 * (zn ‖y - R 2‖ * par (8 * d) + zn ‖y - R 3‖ * par (8 * d + 1)))) * x ^ 2 ≤ (LL d 0 0 0 y + (0.5 * LL d 2 0 0 y + 5e-6 - 390625e-8 * (zn ‖y - R 2‖ * par (8 * d) + zn ‖y - R 3‖ * par (8 * d + 1)))) * t
  --> ⊢ (long)
  linear_combination p+q+u^2*U
lemma outside (hd : d<2) (h : 0≤ gg y) (u x t z) (l : 0≤ t) : 0≤ QQ d y u x t z := by
  obtain ⟨a,b,-⟩ := H.2.2.2.2.2.2.2.2.1 d hd
  --> a : |dd d| < 1.001;  b : 3e-2 < par (8 * d + 5)
  have g := h; simp only [gg,le_max_iff,← rh2] at g
  --> g : 0 ≤ rh y * rh y - 13.140625 ∨ 0 ≤ -5 - y.ofLp 2 ∨ 0 ≤ y.ofLp 2 - 7.75
  have s := sq_nonneg (rh y)
  --> s : 0 ≤ rh y ^ 2
  have z0 : zn ‖y-R 2‖=0 := by rw [← zn2 (norm_nonneg _),← d2]; apply if_neg; /-> ⊢ ¬rh y * rh y + y.ofLp 2 * y.ofLp 2 ≤ 244140625e-12 -/ rcases g with g|g|g <;> nlinarith [sq_nonneg (y 2)]
  have z1 : zn ‖y-R 3‖=0 := by rw [← zn2 (norm_nonneg _),← d3]; apply if_neg; /-> ⊢ ¬rh y * rh y + (y.ofLp 2 - 1.66) * (y.ofLp 2 - 1.66) ≤ 244140625e-12 -/ rcases g with g|g|g <;> nlinarith [sq_nonneg (y 2-1.66)]
  have k : |y 2-1.66| ≤ 0.0299*‖y-R 3‖^3 := by
    apply abs_le_of_sq_le_sq _ (by positivity)
    --> ⊢ (y.ofLp 2 - 1.66) ^ 2 ≤ (299e-4 * ‖y - R 3‖ ^ 3) ^ 2
    rw [mul_pow,pow_right_comm,← d3,← sq (y 2-1.66)]
    --> ⊢ (y.ofLp 2 - 1.66) ^ 2 ≤ 299e-4 ^ 2 * (rh y * rh y + (y.ofLp 2 - 1.66) ^ 2) ^ 3
    have : 13.140625≤ rh y*rh y ∨ 36≤(y 2-1.66)^2 := g.imp sub_nonneg.1 (by rintro (g|g) <;> nlinarith)
    have p := sq_nonneg (y 2-1.66); generalize (y 2-1.66)^2 = q at p this
    --> q : ℝ;  p : 0 ≤ q;  this : 13.140625 ≤ rh y * rh y ∨ 36 ≤ q  ⊢ q ≤ 299e-4 ^ 2 * (rh y * rh y + q) ^ 3
    rcases this with g|g
    --> g : 13.140625 ≤ rh y * rh y
    · grw [← g]; /-> ⊢ q ≤ 299e-4 ^ 2 * (13.140625 + q) ^ 3 -/ linarith [show 0≤(q-6.57)^2*(q+52.56) by positivity,sq_nonneg q]
    --> g : 36 ≤ q
    · grw [← mul_self_nonneg (rh y)]; have : 36^2*q≤ q^2*q := by gcongr
      --> ⊢ q ≤ 299e-4 ^ 2 * (0 + q) ^ 3
      linarith
  have : 0≤ VV d y := by
    simp [VV,cuz,z0,z1,L0' H h,Fin.sum_univ_four,sec,vR H,v0 H h,ZZ,in3,show R 3 2=1.66 from rfl]
    --> ⊢ -((y.ofLp 2 - 1.66) * dd d) / ‖y - R 3‖ ^ 3 ≤ par (8 * d + 5)
    grw [← b]; apply div_le_of_le_mul₀ (by positivity) (by norm_num)
    --> ⊢ -((y.ofLp 2 - 1.66) * dd d) ≤ 3e-2 * ‖y - R 3‖ ^ 3
    grw [neg_le_abs,abs_mul,k,a]; /-> ⊢ 299e-4 * ‖y - R 3‖ ^ 3 * 1.001 ≤ 3e-2 * ‖y - R 3‖ ^ 3 -/ linarith [show 0≤‖y-R 3‖^3 by positivity]
  simp [QQ,L0' H h,cuz,z0,z1]; /-> ⊢ 0 ≤ 5e-6 * t + 5e-6 * z ^ 2 + VV d y * u ^ 2 -/ positivity
lemma QQ0 (hd : d<2) (y u a b z) : 0≤ QQ d y u (y 0*a+y 1*b) (a^2+b^2) z := by
  rcases le_total 0 (gg y) with h|h
  --> h : 0 ≤ gg y
  · exact outside H hd h _ _ _ _ (by positivity)
  --> h : gg y ≤ 0
  have c : (y 0*a+y 1*b)^2≤(a^2+b^2)*rh y^2 := by rw [sq (rh y),rh2,ss]; /-> ⊢ (y.ofLp 0 * a + y.ofLp 1 * b) ^ 2 ≤ (a ^ 2 + b ^ 2) * (y.ofLp 0 ^ 2 + y.ofLp 1 ^ 2) -/ linarith [sq_nonneg (y 0*b-y 1*a)]
  have := inside H hd h u ((y 0*a+y 1*b)/rh y) (a^2+b^2) z (by rw [div_pow]; /-> ⊢ (y.ofLp 0 * a + y.ofLp 1 * b) ^ 2 / rh y ^ 2 ≤ a ^ 2 + b ^ 2 -/ exact div_le_of_le_mul₀ (by positivity) (by positivity) c)
  --> this : 0 ≤ QQ d y u (rh y * ((y.ofLp 0 * a + y.ofLp 1 * b) / rh y)) (a ^ 2 + b ^ 2) z
  rwa [mul_div_cancel_of_imp' fun z => by simpa [z] using c] at this
lemma good (hd : d<2) {κ} (k : 8*(par (8*d+5)+0.00162)+0.0032+par (8*d+4)^2/2-dd d*(4*4.911/√70.26277^3+3*1.075/√15.098381^3+1.66/√2.7556^3)<κ) : Good (dd d) κ := by
  obtain ⟨L,l⟩ := (cvv d).lipschitzWith_of_hasCompactSupport (cs fun y h => v0 H h d) (by simp)
  --> L : NNReal;  l : LipschitzWith L (vv d)
  have cD : C1 (Dv (vv d)) := by rw [Dvv]; /-> ⊢ C1 fun y => 2 * LL d 0 0 0 y + 2 * (y.ofLp 0 * y.ofLp 0 + y.ofLp 1 * y.ofLp 1) * LL d 0 1 0 y + LL d 1 0 1 y -/ exact ⟨by ds,cs fun y h => by simp [L0' H h]⟩
  have G (j) := Null.div ⟨cvc d 3 4 j,cs fun y h => by simp [vc,L0' H h]⟩ j
  --> G : ∀ (j : Fin 3), Null fun y u p => -(pd (unit j) (vc d 3 4 j) y * u ^ 2 + vc d 3 4 j y * (2 * u * p j))
  have Y (a) := (Null.hyd (R a)).cm (ZZ a*0.00002/36) (by have := ZZ0 a; /-> a : Fin 4;  this : 0 ≤ ZZ a  ⊢ 0 ≤ ZZ a * 2e-5 / 36 -/ positivity)
  --> Y : ∀ (a : Fin 4), Null fun y u g => ZZ a * 2e-5 / 36 * (1 * ∑ k, g k ^ 2 - (36 * co y (R a) - 324) * u ^ 2)
  obtain ⟨-,-,c0,c1⟩ := H.2.2.2.2.2.2.2.2.1 d hd
  --> c0 : 0 < par (8 * d);  c1 : 0 < par (8 * d + 1)
  have N := ((((G 0).add (G 1)).add (G 2)).add ((((Y 0).add (Y 1)).add (Y 2)).add (Y 3))).add (((Null.cusp (R 2)).cm _ c0.le).add ((Null.cusp (R 3)).cm _ c1.le))
  refine move l (cvv d) cD.trial.tempered (key l cD (w := LL d 2 0 0) ⟨by ds,cs fun y h => L0' H h _ _ _ _⟩ 0.00002 (par (8*d+4)) (par (8*d+5)+0.00162) (wpos H hd) ![LL d 5 0 0,LL d 6 0 0,LL d 7 0 0] N (.of_forall fun y u p => ?_) fun a b n => ?_) (lt_of_eq_of_lt ?_ k) fun h => ?_
  --> y : Space;  u : ℝ;  p : Fin 3 → ℝ  ⊢ (long)
  · have := QQ0 H hd y u (p 0) (p 1) (p 2)
    --> this : 0 ≤ QQ d y u (y.ofLp 0 * p 0 + y.ofLp 1 * p 1) (p 0 ^ 2 + p 1 ^ 2) (p 2)  ⊢ (long)
    simp (disch := ds) only [Dvv,Av,pvc,pd_add,pd_mul,pd_const,pd_coord,pLL]
    simp only [QQ,VV,cuz,ss,vc,Fin.sum_univ_three,Fin.sum_univ_four,ZZ,Matrix.cons_val,Fin.reduceEq,if_true,if_false,Nat.reduceAdd] at this ⊢
    linear_combination this
  --> a b : Space;  n : a ≠ b
  --> ⊢ ∑ k, ![LL d 5 0 0, LL d 6 0 0, LL d 7 0 0] k a * ![LL d 5 0 0, LL d 6 0 0, LL d 7 0 0] k b ≤ (LL d 2 0 0 a + LL d 2 0 0 b + 2 * 2e-5) * co a b + sec (vv d) a b + 1e-4
  · have := k2 H hd a b
    --> this : K2 d a b
    have p := norm_sub_pos_iff.2 n
    --> p : 0 < ‖a - b‖
    simp only [Fin.sum_univ_three,Matrix.cons_val,co,sec,K2] at this ⊢; grw [← le_max_left] at this; rw [← sub_le_iff_le_add]; field_simp; /-> this : (LL d 5 0 0 a * LL d 5 0 0 b + LL d 6 0 0 a * LL d 6 0 0 b + LL d 7 0 0 a * LL d 7 0 0 b - 1e-4) * ‖a - b‖ ^ 3 ≤ (LL d 2 0 0 a + LL d 2 0 0 b + 4e-5) * ‖a - b‖ ^ 2 + inner ℝ (a - b) (vv d a - vv d b)  ⊢ (LL d 5 0 0 a * LL d 5 0 0 b + LL d 6 0 0 a * LL d 6 0 0 b + LL d 7 0 0 a * LL d 7 0 0 b - 1e-4) * ‖a - b‖ ^ 3 ≤ … * ‖a - b‖ ^ 2 + inner ℝ (a - b) (vv d a - vv d b) -/ linarith
  --> ⊢ 8 * (par (8 * d + 5) + 162e-5) + 32e-4 + par (8 * d + 4) ^ 2 / 2 - NN (sec (vv d)) R = 8 * (par (8 * d + 5) + 162e-5) + 32e-4 + par (8 * d + 4) ^ 2 / 2 - dd d * (4 * 4.911 / √70.26277 ^ 3 + 3 * 1.075 / √15.098381 ^ 3 + 1.66 / √2.7556 ^ 3)
  · congr 1
    --> ⊢ NN (sec (vv d)) R = dd d * (4 * 4.911 / √70.26277 ^ 3 + 3 * 1.075 / √15.098381 ^ 3 + 1.66 / √2.7556 ^ 3)
    have e (a b : Space) := (Real.sqrt_sq (norm_nonneg (a-b))).symm
    --> e : ∀ (a b : Space), ‖a - b‖ = √(‖a - b‖ ^ 2)
    simp only [NN,Fin.sum_univ_four,sec,vR H,in3,EuclideanSpace.norm_eq,Fin.sum_univ_three]
    simp only [ZZ,R,RR,Matrix.cons_val,PiLp.sub_apply,PiLp.zero_apply]; norm_num; /-> ⊢ 2 * (4911 / 1000 * dd d / (√7026277 / √100000) ^ 3) + 3 / 2 * (43 / 40 * dd d / (√15098381 / 1000) ^ 3) + 1 / 2 * (83 / 50 * dd d / (571787 / 125000)) + (2 * (4911 / 1000 * dd d / (√7026277 / √100000) ^ 3) + 3 / 2 * (43 / 40 * dd d / (√15098381 / 1000) ^ 3) + 1 / 2 * (83 / 50 * dd d / (571787 / 125000))) = dd d * (4911 / 250 / (√7026277 / √100000) ^ 3 + 129 / 40 / (√15098381 / 1000) ^ 3 + 2500 / 6889) -/ ring
  --> h : ℝ  ⊢ (fun a => R a + h • vv d (R a)) = RR (1.66 + h * dd d)
  · ext a j; /-> a : Fin 4;  j : Fin 3  ⊢ (R a + h • vv d (R a)).ofLp j = (RR (1.66 + h * dd d) a).ofLp j -/ fin_cases a <;> simp [vR H] <;> fin_cases j <;> simp [R,RR]
end W
end
end

-- Module Main
def Main.Facts : Prop :=
  (((0 : ℝ) < (Numerics.«dd» (0 : ℕ))) ∧ (((Numerics.«dd» (1 : ℕ)) < (0 : ℝ)) ∧ (((((((8 : ℝ) * ((Numerics.«par» (5 : ℕ)) + (0.00162 : ℝ))) + (0.0032 : ℝ)) + (((Numerics.«par» (4 : ℕ)) ^ (2 : ℕ)) / (2 : ℝ))) - ((Numerics.«dd» (0 : ℕ)) * (((((4 : ℝ) * (4.911 : ℝ)) / … (the rest restates the numerics in Lean)
theorem Facts.Spl (h : _root_.Facts) : Spl.Facts := …  -- left out, as it's much like another proof
theorem Facts.Main (h : _root_.Facts) : Main.Facts :=
  ⟨h.2.2.2.2.2.2.2.2.2.1, trivial⟩
section
theorem main : Facts → Claim (-2.34721) ∧ ¬Claim (1.85119) := fun h => by
  --> ⊢ Claim (-2.34721) ∧ ¬Claim 1.85119
  obtain ⟨a,b,c,d⟩ := h.Main.1
  --> a : 0 < Numerics.dd 0;  b : Numerics.dd 1 < 0
  --> c : 8 * (Numerics.par 5 + 162e-5) + 32e-4 + Numerics.par 4 ^ 2 / 2 - Numerics.dd 0 * (4 * 4.911 / √70.26277 ^ 3 + 3 * 1.075 / √15.098381 ^ 3 + 1.66 / √2.7556 ^ 3) < 1.85118 * Numerics.dd 0
  --> d : 8 * (Numerics.par 13 + 162e-5) + 32e-4 + Numerics.par 12 ^ 2 / 2 - Numerics.dd 1 * (4 * 4.911 / √70.26277 ^ 3 + 3 * 1.075 / √15.098381 ^ 3 + 1.66 / √2.7556 ^ 3) < -2.34721 * Numerics.dd 1
  have k := W.final a b (W.good h.Spl (d := 0) (by simp) c) (W.good h.Spl (d := 1) (by simp) d)
  --> k : -2.34721 ≤ quantity ∧ quantity ≤ 1.85118
  exact ⟨k.1,not_le.2 (k.2.trans_lt (by norm_num))⟩
end
```
